# Binding energy of an Anderson impurity at the end of a wire: bounds proved in Lean

## Problem

Fermions with spin s = ↑ or ↓ live on the sites 0, 1, …, L. Site 0 is the impurity, and the others are the wire. With n = c† c and hop(i) = Σ over s of [ c†(i,s) c(i+1,s) + c†(i+1,s) c(i,s) ], the Hamiltonian is

H(V) = 3 n(0,↑) n(0,↓) − n(0,↑) − n(0,↓) − V hop(0) − hop(1) − hop(2) − … − hop(L−1).

Let E(L, V) be its lowest energy over all particle numbers. The number is the limit of E(L, 3/5) − E(L, 0) as L goes to infinity.

## Result

The exact value is between -0.2292200137486376988738 and -0.2292200137486376979003. The gap is 4.2e-18 of its size.

## The claim in Lean 4

```lean
import Mathlib

namespace Problem

noncomputable section

/-- A site and a spin. -/
abbrev Mode := ℕ × Fin 2

/-- A state gives an amplitude to each set of occupied modes. The Hamiltonian is real, so real
amplitudes suffice. -/
abbrev State := Finset Mode → ℝ

def modes (L : ℕ) : Finset Mode := Finset.range (L + 1) ×ˢ Finset.univ

def dot (L : ℕ) (φ ψ : State) : ℝ := ∑ S ∈ (modes L).powerset, φ S * ψ S

/-- A numbering of the modes, which fixes the fermionic signs. -/
def rank (a : Mode) : ℕ := 2 * a.1 + a.2.val

/-- The annihilation operator of mode `a`. -/
def c (a : Mode) (ψ : State) : State := fun S =>
  if a ∈ S then 0 else (-1) ^ (S.filter fun b => rank b < rank a).card * ψ (insert a S)

def energy (L : ℕ) (V : ℝ) (ψ : State) : ℝ :=
  3 * dot L (c (0, 0) (c (0, 1) ψ)) (c (0, 0) (c (0, 1) ψ))
    - (∑ s : Fin 2, dot L (c (0, s) ψ) (c (0, s) ψ))
    - ∑ i ∈ Finset.range L, ∑ s : Fin 2,
      (if i = 0 then V else 1) * (2 * dot L (c (i, s) ψ) (c (i + 1, s) ψ))

def groundEnergy (L : ℕ) (V : ℝ) : ℝ := sInf (energy L V '' {ψ | dot L ψ ψ = 1})

end

end Problem

noncomputable def value : ℝ :=
  Filter.limsup (fun L : ℕ => Problem.groundEnergy L (3 / 5) - Problem.groundEnergy L 0)
    Filter.atTop

def Lower (b : ℝ) : Prop := b ≤ value

def Upper (b : ℝ) : Prop := value ≤ b
```

## Numerical facts for the lower bound

These assertions were checked in ball arithmetic. The proof assumes them, as the proposition `Facts` about exact real numbers, with their definitions in the namespace `Numerics`. A body of `...` stands for an array in the certificate.

```python
# Certificate for the binding energy of an Anderson impurity.  LOW = 1 for the lower bound, 0 for the upper.
bits = 128
LOW = 1
BOUND = -0.2292200137486376988738

def size(i: Nat) -> Nat: ...
def dim(m: Nat, q: Nat) -> Nat: ...
def parD(k: Nat, m: Nat, w: Nat) -> Real: ...
def uD(k: Nat, j: Nat, w: Nat) -> Real: ...
def rotD(i: Nat, k: Nat, w: Nat) -> Real: ...
def negPart(m: Nat, i: Nat, j: Nat) -> Real: ...
def tagD(w: Nat, x: Nat) -> Nat: ...
def freq(c: Nat, s: Nat) -> Nat: ...
def stream(x: Nat) -> Nat: ...
def plain(x: Nat) -> Nat: ...

NM = size(0)  # nodes on each side of the star
NB = size(1)  # bath sites of the chain
NS = NB + 1
ETA = 1e-70

# 0 t, 1 alpha, 2 beta, 3 e, 4 shift, 5 nu, 6 tau, 7 mu of a site; 8 pole; 9 energy and 10 coupling of a node.
@table(11, NS)
def par(k: Nat, m: Nat) -> Real:
    return parD(k, m, 0) + parD(k, m, 1)

# ---- 1. The star against the wire.  Basis e_0 = 1, e_a = s_a / (energy + s_a), f_j = e_j - e_NM.

def JJ(s: Real) -> Real:
    r = sqrt(abs(4 - s * s))
    return (log((2 + r) / s) if s < 2 else arctan(r / 2)) / r

@table(NM + 1)
def mom(a: Nat) -> Real:
    s = par(8, a)
    return 1 / 2 if a == 0 else s * (pi * s / 2 - 2 + (4 - s * s) * JJ(s)) / (2 * pi)

@table(NM + 1, NM + 1)
def mom2(a: Nat, b: Nat) -> Real:
    s = par(8, a)
    t = par(8, b)
    return mom(b) if a == 0 else mom(a) if b == 0 else s * s * (2 / s - pi / 2 + s * JJ(s)) / (2 * pi) if a == b else (t * mom(a) - s * mom(b)) / (t - s)

def momE(a: Nat, b: Nat) -> Real:
    return (4 / (3 * pi) if b == 0 else par(8, b) * (1 / 2 - mom(b))) if a == 0 else par(8, a) * (mom(b) - mom2(a, b))

def inv(a: Nat) -> Real:
    return 0 if a == 0 else -1 / par(8, a)

def gram(i: Nat, j: Nat) -> Real:
    return mom2(i, j) - mom2(i, NM) - (mom2(NM, j) - mom2(NM, NM))

def gramE(i: Nat, j: Nat) -> Real:
    return momE(i, j) - momE(i, NM) - (momE(NM, j) - momE(NM, NM))

def gramI(i: Nat, j: Nat) -> Real:
    return inv(i) * (mom2(i, j) - mom2(i, NM)) - inv(NM) * (mom2(NM, j) - mom2(NM, NM))

@table(NM, NM)
def uu(k: Nat, j: Nat) -> Real:
    return uD(k, j, 0) + uD(k, j, 1)

def border(i: Nat, j: Nat) -> Real:
    return (1e-28 if i == 0 else 0) if j == 0 else 6 / 5 * (sum(uu(k, j - 1) * par(10, k) for k in range(NM)) - (mom(j - 1) - mom(NM))) if i == 0 else sum(uu(k, i - 1) * par(9, k) * uu(k, j - 1) for k in range(NM)) - gramE(i - 1, j - 1)

assert par(3, 0) == -1
assert 0 < NM and all(0 < par(8, a) and par(8, a) != 2 and all(par(8, a) != par(8, b) for b in range(a)) for a in range(NM + 1)) and all(0 < par(9, k) for k in range(NM))
assert psd(NM, lambda i, j: sum(uu(k, i) * uu(k, j) for k in range(NM)) - gram(i, j) - (ETA if i == j else 0))
assert LOW == 0 or psd(NM, lambda i, j: sum(uu(k, i) / par(9, k) * uu(k, j) for k in range(NM)) - gramI(i, j) - (ETA if i == j else 0)) and all(par(10, k) == uu(k, 0) for k in range(NM))
assert LOW == 1 or psd(NM + 1, lambda i, j: border(i, j) - (ETA if i == j else 0))

# ---- 2. The chain against the star.  g_m = t c_m + alpha g_{m+1}, H_m = e n + U n n + beta hop(c_m, g_{m+1}) + H_{m+1}.

@table(NS + 1, NS)
def gv(m: Nat, i: Nat) -> Real:
    return 0 if i < m else par(0, i) * prod(par(1, m + l) for l in range(i - m))

@table(NS + 1)
def rho(m: Nat) -> Real:
    return sum(gv(m, i) * gv(m, i) for i in range(NS))

@table(NS, NS)
def hc(i: Nat, j: Nat) -> Real:
    return (par(3, i) if i == j else 0) + par(2, i) * gv(i + 1, j) + par(2, j) * gv(j + 1, i)

@table(NS + 1)
def KK(m: Nat) -> Real:
    return sum(par(4, m + j) for j in range(NS - m))

assert all(psd(NB - m, lambda i, j: negPart(m, i, j)) and psd(NB - m, lambda i, j: negPart(m, i, j) + hc(m + 1 + i, m + 1 + j)) and KK(m + 1) + 2 * sum(negPart(m, i, i) for i in range(NB - m)) <= 0 for m in range(NS))

@table(NB, NM + NM)
def rot(i: Nat, k: Nat) -> Real:
    return rotD(i, k, 0) + rotD(i, k, 1)

def hs(k: Nat, l: Nat) -> Real:
    return (par(9, k) if k < NM else -par(9, k - NM)) if k == l else 0

def vs(k: Nat) -> Real:
    return 3 / 5 * par(10, k if k < NM else k - NM)

# A state of model 0 is turned into a state of model 1.  For the lower bound model 0 is the star.
def nn(w: Nat) -> Nat:
    return NB if w == LOW else NM + NM

def hh(w: Nat, i: Nat, j: Nat) -> Real:
    return hc(i + 1, j + 1) if w == LOW else hs(i, j)

def vv(w: Nat, i: Nat) -> Real:
    return hc(0, i + 1) if w == LOW else vs(i)

def TT(i: Nat, k: Nat) -> Real:
    return rot(k, i) if LOW == 0 else rot(i, k)

@table(nn(0), nn(1))
def Th(k: Nat, j: Nat) -> Real:
    return sum(TT(i, k) * hh(1, i, j) for i in range(nn(1)))

assert psd(nn(1), lambda i, j: (real(1) if i == j else 0) - sum(TT(i, k) * TT(j, k) for k in range(nn(0))))
ERR = show(4 * sqrt(sum((sum(TT(i, k) * vv(1, i) for i in range(nn(1))) - vv(0, k)) ** 2 for k in range(nn(0)))) + 2 * sum(abs(sum(Th(k, j) * TT(j, l) for j in range(nn(1))) - hh(0, k, l)) for k in range(nn(0)) for l in range(nn(0))))
VAL = show(KK(0) + 1 + 2 * sum(par(9, k) for k in range(NM)))
assert LOW == 0 or BOUND + 4 * sqrt(9 / 25 * (2 * mom2(NM, NM))) + ERR < VAL
assert LOW == 1 or VAL + ERR + 2 * 1e-28 <= BOUND

# ---- 3. Blocks.  Sector q = 16 * pairs + 2 * spin + 1 modulo 256.  Operators d: H, 1, P, M, P*, M*.
# Steps s: empty, doubly occupied, spin raised, spin lowered.

def kn(d: Nat) -> Nat:
    return 0 if d < 2 else 255 if d == 2 else 241 if d == 3 else 1 if d == 4 else 15

def sn(s: Nat) -> Nat:
    return 0 if s == 0 else 240 if s == 1 else 255 if s == 2 else 241

def adj(d: Nat) -> Nat:
    return d if d < 2 else d + 2 if d < 4 else d - 2

def nb(q: Nat, d: Nat) -> Nat:
    return (q + kn(d)) % 256

def src(q: Nat, s: Nat) -> Nat:
    return (q + sn(s)) % 256

def dst(q: Nat, s: Nat) -> Nat:
    return (256 - sn(s) + q) % 256

def wt(D: Real, s: Nat) -> Real:
    return 1 if s < 2 else D - 1 if s == 2 else D + 1

def coefT(D: Real, k: Nat) -> Real:
    return D - 1 if k == 202 or k == 420 else 1 - D if k == 321 or k == 512 else D + 1 if k == 231 or k == 303 or k == 413 or k == 530 else 0

def coefB(k: Nat) -> Real:
    return 1 if k == 220 or k == 330 or k == 312 or k == 402 or k == 503 or k == 521 else -1 if k == 213 or k == 431 else 0

def coefA(D: Real, k: Nat) -> Real:
    return 2 - D if k == 2222 or k == 5522 else -1 - D if k == 2233 or k == 5533 else -2 - D if k == 3333 or k == 4433 else 1 - D if k == 3322 or k == 4422 else 1 if k == 2332 or k == 4523 else -1 if k == 3223 or k == 5432 else 0

@table(NS, 16, 6, 4, 6, 4)
def coef(m: Nat, D: Nat, r: Nat, p: Nat, d: Nat, s: Nat) -> Real:
    e = 0 if s == 0 else 2 * par(3, m) + (real(3) if m == 0 else 0) if s == 1 else par(3, m)
    return (wt(D, s) * (1 if d == r else e - par(4, m) if d == 0 else 0) if p == s else 0) if d < 2 and r < 2 else par(0, m) * coefT(D, 100 * d + 10 * p + s) if r == 1 else par(2, m) * coefB(100 * r + 10 * p + s) if d == 0 else par(1, m) * (1 if d == r and p == s and s < 2 else coefA(D, 1000 * d + 100 * r + 10 * p + s))

# ---- 4. Storage and decompression.  The proof uses nothing of this section but its assertion.
# Matrices t: 0 A^T, 1 y, 2 operator, 3 operator * A, 4 (enlarged operator * A)^T, 5 A^T * enlarged operator * A, 6 G * A.

def rows(t: Nat, m: Nat, q: Nat, d: Nat, s: Nat) -> Nat:
    return (dim(m + 1, q) if d == 0 else 0) if t == 0 else (dim(m, q) if d + s == 0 else 0) if t == 1 else (dim(m, q) if s == 0 else 0) if t == 2 else dim(m, q) if t == 3 else dim(m + 1, nb(q, d)) if t == 4 else (dim(m + 1, q) if s == 0 and d < 4 else 0) if t == 5 else (dim(m, src(q, s)) if d == 0 else 0)

def cols(t: Nat, m: Nat, q: Nat, d: Nat, s: Nat) -> Nat:
    return dim(m, src(q, s)) if t == 0 or t == 4 else dim(m, nb(q, d)) if t < 3 else dim(m + 1, dst(nb(q, d), s)) if t == 3 else dim(m + 1, nb(q, d)) if t == 5 else dim(m + 1, q)

def key(t: Nat, m: Nat, q: Nat, d: Nat, s: Nat) -> Nat:
    return t * 2097152 + m % 32 * 65536 + m // 32 * 8192 + q * 32 + d * 4 + s

def level(b: Nat) -> Nat:
    return b // 65536 % 32 + b // 8192 % 8 * 32

@table(14680064)
def shape(b: Nat) -> Nat:
    m = level(b)
    return rows(b // 2097152, m, b // 32 % 256, b // 4 % 8, b % 4) * 1024 + cols(b // 2097152, m, b // 32 % 256, b // 4 % 8, b % 4) if m <= NS and b % 32 < 24 else 0

@table(14680065)
def cum(b: Nat) -> Nat:
    return 0 if b == 0 else cum(b - 1) + (shape(b - 1) // 1024 * (shape(b - 1) % 1024) + 15) // 16 * 16

def find(a: Nat, b: Nat, h: Nat) -> Nat:
    return b if h == 0 else find(a, b + h if b + h < 14680064 and cum(b + h) <= a else b, h // 2)

@table(cum(14680064) // 16)
def owner(x: Nat) -> Nat:
    return find(16 * x, 0, 8388608)

def start(t: Nat, k: Nat) -> Nat:
    return cum(t * 2097152 + k * 65536)

def stage(t: Nat, m: Nat) -> Nat:
    return 0 if t < 2 or t == 6 else m % 32

def pos(t: Nat, m: Nat, q: Nat, d: Nat, s: Nat, i: Nat) -> Nat:
    b = key(t, m, q, d, s)
    return cum(b) - start(t, stage(t, m)) + i * (shape(b) % 1024)

def loc(t: Nat, k: Nat, x: Nat) -> Nat:
    a = start(t, k) + x
    b = owner(a // 16)
    y = a - cum(b)
    h = shape(b)
    return b * 1048576 + min(y // (h % 1024), h // 1024 - 1) * 1024 + y % (h % 1024)

def um(u: Nat) -> Nat:
    return level(u // 1048576)

def uq(u: Nat) -> Nat:
    return u // 33554432 % 256

def ud(u: Nat) -> Nat:
    return u // 4194304 % 8

def us(u: Nat) -> Nat:
    return u // 1048576 % 4

def ui(u: Nat) -> Nat:
    return u // 1024 % 1024

def uj(u: Nat) -> Nat:
    return u % 1024

def isAt(u: Nat, m: Nat, q: Nat, d: Nat, s: Nat, i: Nat, j: Nat) -> Nat:
    return 1 if um(u) == m and uq(u) == q and ud(u) == d and us(u) == s and ui(u) == i and uj(u) == j else 0

assert all(isAt(loc(t, stage(t, m), pos(t, m, q, d, s, i) + j), m, q, d, s, i, j) == 1 for m in range(NS + 1) for t in range(7) for q in range(256) for d in range(6) for s in range(4) for i in range(rows(t, m, q, d, s)) for j in range(cols(t, m, q, d, s)))

@table(64)
def two(k: Nat) -> Nat:
    return 2 ** k

@table(513)
def pw(k: Nat) -> Real:
    return real(2) ** k / real(2) ** 256

@table(6291457)
def tagAt(b: Nat) -> Nat:
    return 0 if b == 0 else tagAt(b - 1) + (shape(b - 1) // 1024 + shape(b - 1) % 1024 + 1 if cum(b - 1) < cum(b) else 0)

@table(tagAt(6291456))
def tag(x: Nat) -> Nat:
    return ((0 if x == 0 else tag(x - 1)) + tagD(0, x) + 256 * tagD(1, x) + 65408) % 65536

def expo(u: Nat) -> Nat:
    o = tagAt(u // 1048576)
    return (max(tag(o + 1 + ui(u)) + tag(o + 1 + shape(u // 1048576) // 1024 + uj(u)), tag(o)) + 2) // 4

@table(2401, 512)
def cdf(c: Nat, s: Nat) -> Nat:
    return 0 if s == 0 else cdf(c, s - 1) + freq(c, s - 1)

def lookup(c: Nat, x: Nat, s: Nat, h: Nat) -> Nat:
    return s if h == 0 else lookup(c, x, s + h if cdf(c, s + h) <= x else s, h // 2)

def group(b: Nat) -> Nat:
    return b // 2097152 if b < 4194304 else 2 + min(b // 4 % 8, 2)

# Running means of log |entry| along the row, the column and both, packed, at the entries left, above and above left.
def context(g: Nat, i: Nat, j: Nat, lf: Nat, ab: Nat, al: Nat) -> Nat:
    r = lf % 65536 if 0 < j else ab // 65536 % 65536 if 0 < i else 0
    c = ab // 65536 % 65536 if 0 < i else r
    e = al // 4294967296 if 0 < i and 0 < j else r
    return 2400 if i + j == 0 else (0 if i < j else 2001 + min(al // 65536 % 65536 // 64, 399)) if g % 4 != 0 and i <= j else 1 + 400 * g + min((((6 if g == 4 else 4 if g == 0 else 5) * r + (5 if g == 4 else 6) * c - (2 if g == 0 else 3) * e) + 448) // 512, 399)

def means(g: Nat, i: Nat, j: Nat, lf: Nat, ab: Nat, s: Nat) -> Nat:
    x = 0 if s == 0 else 406 if s == 1 else 64 * s + 466 + 22 * min(s - 2, 5)
    n = min(j, 5)
    k = min(i, 5)
    r = lf % 65536 if g % 4 != 0 and i < j else (lf % 65536 * n + x) // (n + 1)
    return r * 4295032833 if g % 4 != 0 and i <= j else r + (ab // 65536 % 65536 * k + x) // (k + 1) * 65536 + (ab // 4294967296 * k + r) // (k + 1) * 4294967296

def advance(z: Nat, c: Nat, s: Nat) -> Nat:
    p = z // 1099511627776
    x = freq(c, s) * (z % 1099511627776 // 32768) + z % 32768 - cdf(c, s)
    return (p + 1) * 1099511627776 + x * 65536 + stream(p) if x < 16777216 else p * 1099511627776 + x

# rANS.  After a entries: the last context, the last symbol, the running means, and the position and state.
@table(start(3, 0) + 1, 4)
def dec(a: Nat, w: Nat) -> Nat:
    b = owner((a - 1) // 16) if w % 2 == 0 else 0
    h = shape(b) if w % 2 == 0 else 1
    y = a - 1 - cum(b) if w % 2 == 0 else 0
    i = y // (h % 1024)
    j = y % (h % 1024)
    return (size(2) if w == 3 else 0) if a == 0 else (context(group(b), i, j, dec(a - 1, 2), dec(a - 1 - (h % 1024 - 1), 2), dec(a - 1 - h % 1024, 2)) if i < h // 1024 else 0) if w == 0 else lookup(dec(a, 0), dec(a - 1, 3) % 32768, 0, 256) if w == 1 else means(group(b), i, j, dec(a - 1, 2), dec(a - 1 - (h % 1024 - 1), 2), dec(a, 1)) if w == 2 else advance(dec(a - 1, 3), dec(a, 0), dec(a, 1))

@table(start(3, 0))
def bitAt(a: Nat) -> Nat:
    return 0 if a == 0 else bitAt(a - 1) + (dec(a, 1) // 4 - 1) + min(dec(a, 1), 1)

def take(p: Nat, k: Nat) -> Nat:
    return (plain(p // 32) + plain(p // 32 + 1) * 4294967296) // two(p % 32) % two(k)

def magnitude(top: Nat, p: Nat, k: Nat) -> Real:
    return top * two(k) + take(p, k) if k <= 30 else magnitude(top, p + 30, k - 30) * 1073741824 + take(p, 30)

def stored(a: Nat) -> Real:
    s = dec(a + 1, 1)
    x = magnitude(s - 4 * (s // 4 - 1), bitAt(a) + 1, s // 4 - 1)
    return x if take(bitAt(a), 1) == 0 else -x

def descend(x: Real, f: Real, k: Nat) -> Real:
    g = f + pw(255 + k)
    return f if k == 0 else descend(x, f if x < g else g, k - 1)

def ascend(x: Real, k: Nat) -> Real:
    return 0 if k == 0 else descend(x, 0, 120 - 5 * k) if pw(376 - 5 * k) >= x else ascend(x, k - 1)

def whole(x: Real) -> Real:
    return -1 - ascend(-x, 23) if x < 0 else ascend(x, 23)

def tri(i: Nat, j: Nat) -> Real:
    return real(2) if j < i else real(1) if j == i else 0

def rawOf(a: Nat, u: Nat, guess: Real) -> Real:
    e = expo(u)
    return 0 if ud(u) < 2 and ui(u) < uj(u) else (whole(guess * pw(e) + 0.499) + stored(a)) * pw((513 if ud(u) < 2 and uj(u) < ui(u) else 512) - e)

@table(start(1, 0))
def valA(x: Nat) -> Real:
    return stored(x) * pw(512 - expo(loc(0, 0, x)))

@table(start(2, 0) - start(1, 0))
def valY(x: Nat) -> Real:
    u = loc(1, 0, x)
    return stored(start(1, 0) + x) * pw(512 - expo(u)) * tri(ui(u), uj(u))

# ---- 5. Products.  Level m is in the tables numbered m % 32, so that its operators can be stored
# as corrections to the rounded products of the level before.

def barPos(m: Nat, q: Nat, d: Nat, i: Nat, j: Nat) -> Nat:
    return pos(5, m, nb(q, d), adj(d), 0, j) + i if 4 <= d or d < 2 and i < j else pos(5, m, q, d, 0, i) + j

@table(start(2, 0 + 1) - start(2, 0))
def raw0(x: Nat) -> Real:
    u = loc(2, 0, x)
    return rawOf(start(2, 0) + x, u, 0)

@table(start(2, 0 + 1) - start(2, 0))
def op0(x: Nat) -> Real:
    u = loc(2, 0, x)
    return (raw0(x) + raw0(pos(2, um(u), nb(uq(u), ud(u)), adj(ud(u)), 0, uj(u)) + ui(u))) / 2

@table(start(3, 0 + 1) - start(3, 0))
def half0(x: Nat) -> Real:
    u = loc(3, 0, x)
    o = pos(2, um(u), uq(u), ud(u), 0, ui(u))
    a = pos(0, um(u), dst(nb(uq(u), ud(u)), us(u)), 0, us(u), uj(u))
    return sum(op0(o + l) * valA(a + l) for l in range(dim(um(u), nb(uq(u), ud(u)))))

@table(start(4, 0 + 1) - start(4, 0))
def full0(x: Nat) -> Real:
    u = loc(4, 0, x)
    return sum(coef(um(u), uq(u) % 16, ud(u), us(u), l // 4, l % 4) * half0(pos(3, um(u), src(uq(u), us(u)), l // 4, l % 4, uj(u)) + ui(u)) if nb(sn(us(u)), l // 4) == src(kn(ud(u)), l % 4) else 0 for l in range(24))

def part0(u: Nat, s: Nat) -> Real:
    o = pos(4, um(u), uq(u), ud(u), s, uj(u))
    a = pos(0, um(u), uq(u), 0, s, ui(u))
    return sum(valA(a + l) * full0(o + l) for l in range(dim(um(u), src(uq(u), s))))

@table(start(5, 0 + 1) - start(5, 0))
def bar0(x: Nat) -> Real:
    u = loc(5, 0, x)
    return part0(u, 0) + part0(u, 1) + part0(u, 2) + part0(u, 3)

@table(start(2, 1 + 1) - start(2, 1))
def raw1(x: Nat) -> Real:
    u = loc(2, 1, x)
    return rawOf(start(2, 1) + x, u, bar0(barPos(um(u) - 1, uq(u), ud(u), ui(u), uj(u))))

# Left out here: 987 repetitive lines, which define op1, half1, full1, part1, bar1, raw2, op2, half2, full2, part2, bar2, raw3 and more.

def rawT(k: Nat, x: Nat) -> Real:
    return (((((raw0(x) if k < 1 else raw1(x)) if k < 2 else (raw2(x) if k < 3 else raw3(x))) if k < 4 else ((raw4(x) if k < 5 else raw5(x)) if k < 6 else (raw6(x) if k < 7 else raw7(x)))) if k < 8 else (((raw8(x) if k < 9 else raw9(x)) if k < 10 else (raw10(x) if k < 11 else raw11(x))) if k < 12 else ((raw12(x) if k < 13 else raw13(x)) if k < 14 else (raw14(x) if k < 15 else raw15(x))))) if k < 16 else ((((raw16(x) if k < 17 else raw17(x)) if k < 18 else (raw18(x) if k < 19 else raw19(x))) if k < 20 else ((raw20(x) if k < 21 else raw21(x)) if k < 22 else (raw22(x) if k < 23 else raw23(x)))) if k < 24 else (((raw24(x) if k < 25 else raw25(x)) if k < 26 else (raw26(x) if k < 27 else raw27(x))) if k < 28 else ((raw28(x) if k < 29 else raw29(x)) if k < 30 else (raw30(x) if k < 31 else raw31(x))))))

def opT(k: Nat, x: Nat) -> Real:
    return (((((op0(x) if k < 1 else op1(x)) if k < 2 else (op2(x) if k < 3 else op3(x))) if k < 4 else ((op4(x) if k < 5 else op5(x)) if k < 6 else (op6(x) if k < 7 else op7(x)))) if k < 8 else (((op8(x) if k < 9 else op9(x)) if k < 10 else (op10(x) if k < 11 else op11(x))) if k < 12 else ((op12(x) if k < 13 else op13(x)) if k < 14 else (op14(x) if k < 15 else op15(x))))) if k < 16 else ((((op16(x) if k < 17 else op17(x)) if k < 18 else (op18(x) if k < 19 else op19(x))) if k < 20 else ((op20(x) if k < 21 else op21(x)) if k < 22 else (op22(x) if k < 23 else op23(x)))) if k < 24 else (((op24(x) if k < 25 else op25(x)) if k < 26 else (op26(x) if k < 27 else op27(x))) if k < 28 else ((op28(x) if k < 29 else op29(x)) if k < 30 else (op30(x) if k < 31 else op31(x))))))

def fullT(k: Nat, x: Nat) -> Real:
    return (((((full0(x) if k < 1 else full1(x)) if k < 2 else (full2(x) if k < 3 else full3(x))) if k < 4 else ((full4(x) if k < 5 else full5(x)) if k < 6 else (full6(x) if k < 7 else full7(x)))) if k < 8 else (((full8(x) if k < 9 else full9(x)) if k < 10 else (full10(x) if k < 11 else full11(x))) if k < 12 else ((full12(x) if k < 13 else full13(x)) if k < 14 else (full14(x) if k < 15 else full15(x))))) if k < 16 else ((((full16(x) if k < 17 else full17(x)) if k < 18 else (full18(x) if k < 19 else full19(x))) if k < 20 else ((full20(x) if k < 21 else full21(x)) if k < 22 else (full22(x) if k < 23 else full23(x)))) if k < 24 else (((full24(x) if k < 25 else full25(x)) if k < 26 else (full26(x) if k < 27 else full27(x))) if k < 28 else ((full28(x) if k < 29 else full29(x)) if k < 30 else (full30(x) if k < 31 else full31(x))))))

def barT(k: Nat, x: Nat) -> Real:
    return (((((bar0(x) if k < 1 else bar1(x)) if k < 2 else (bar2(x) if k < 3 else bar3(x))) if k < 4 else ((bar4(x) if k < 5 else bar5(x)) if k < 6 else (bar6(x) if k < 7 else bar7(x)))) if k < 8 else (((bar8(x) if k < 9 else bar9(x)) if k < 10 else (bar10(x) if k < 11 else bar11(x))) if k < 12 else ((bar12(x) if k < 13 else bar13(x)) if k < 14 else (bar14(x) if k < 15 else bar15(x))))) if k < 16 else ((((bar16(x) if k < 17 else bar17(x)) if k < 18 else (bar18(x) if k < 19 else bar19(x))) if k < 20 else ((bar20(x) if k < 21 else bar21(x)) if k < 22 else (bar22(x) if k < 23 else bar23(x)))) if k < 24 else (((bar24(x) if k < 25 else bar25(x)) if k < 26 else (bar26(x) if k < 27 else bar27(x))) if k < 28 else ((bar28(x) if k < 29 else bar29(x)) if k < 30 else (bar30(x) if k < 31 else bar31(x))))))

def yy(m: Nat, q: Nat, i: Nat, j: Nat) -> Real:
    return valY(pos(1, m, q, 0, 0, i) + j)

def raw(m: Nat, q: Nat, d: Nat, i: Nat, j: Nat) -> Real:
    return rawT(m % 32, pos(2, m, q, d, 0, i) + j)

def op(m: Nat, q: Nat, d: Nat, i: Nat, j: Nat) -> Real:
    return opT(m % 32, pos(2, m, q, d, 0, i) + j)

def full(m: Nat, q: Nat, r: Nat, p: Nat, i: Nat, j: Nat) -> Real:
    return fullT(m % 32, pos(4, m, q, r, p, j) + i)

def bar(m: Nat, q: Nat, r: Nat, i: Nat, j: Nat) -> Real:
    return barT(m % 32, barPos(m, q, r, i, j))

@table(LOW * (start(7, 0) - start(6, 0)))
def valG(x: Nat) -> Real:
    u = loc(6, 0, x)
    return full(um(u), uq(u), 0, us(u), ui(u), uj(u))

# ---- 6. The inequality of each level and sector.  Its matrix has nine blocks: four neighbours, four steps, and the sector.

def bsz(z: Nat, m: Nat, q: Nat, b: Nat) -> Nat:
    return dim(m, nb(q, b + 2)) if b < 4 else z * dim(m - 1, src(q, b - 4)) if b < 8 else dim(m, q)

@table(2, NS + 1, 256, 10)
def boff(z: Nat, m: Nat, q: Nat, b: Nat) -> Nat:
    return sum(bsz(z, m, q, c) for c in range(b))

def blk(z: Nat, m: Nat, q: Nat, a: Nat) -> Nat:
    b = 0 if a < boff(z, m, q, 4) else 4
    c = b if a < boff(z, m, q, b + 2) else b + 2
    return c if a < boff(z, m, q, c + 1) else c + 1 if c < 6 or a < boff(z, m, q, 8) else 8

@table(NS)
def cq(m: Nat) -> Real:
    return par(6, m) * rho(m + 1) + (par(2, m) ** 2 + par(1, m) ** 2 * par(5, m) / 2) / par(6, m)

@table(NS, 16, 4, 6, 4)
def coefZ(m: Nat, D: Nat, p: Nat, d: Nat, s: Nat) -> Real:
    return coef(m, D, 1, p, d, s) - cq(m) * coef(m, D, 0, p, d, s)

def penalty(o: Nat, a: Nat, n: Nat) -> Real:
    return sum(valG(o + l) * valG(a + l) for l in range(n))

def zz(m: Nat, q: Nat, p: Nat, s: Nat, i: Nat, j: Nat) -> Real:
    return sum(coefZ(m, q % 16, p, d, s) * op(m, src(q, p), d, i, j) if nb(sn(p), d) == sn(s) else 0 for d in range(6)) + (0 if i < j else par(7, m) * (tri(i, j) * penalty(pos(6, m, q, 0, p, i), pos(6, m, q, 0, s, j), dim(m + 1, q))))

def gain(m: Nat, q: Nat, d: Nat, i: Nat, j: Nat) -> Real:
    x = bar(m, q, d, i, j) - raw(m + 1, q, d, i, j)
    return -x if LOW == 0 else x

def stepBlock(m: Nat, q: Nat, b: Nat, c: Nat, i: Nat, j: Nat) -> Real:
    return (yy(m + 1, nb(q, b + 2), i, j) if b == c else 0) if b < 4 else (2 * full(m, q, c + 2, b - 4, i, j) if c < 4 else zz(m, q, b - 4, c - 4, i, j) if c < 8 else 2 * full(m, q, 1, b - 4, i, j)) if b < 8 else gain(m, q, c + 2, i, j) if c < 4 else 0 if c < 8 else gain(m, q, 1, i, j) - 2 * rho(m + 1) * (q % 16) * yy(m + 1, q, i, j)

def normBlock(m: Nat, q: Nat, b: Nat, c: Nat, i: Nat, j: Nat) -> Real:
    return (op(m, nb(q, b + 2), 0, i, j) / (nb(q, b + 2) % 16) if b == c else 0) if b < 4 else 2 * op(m, q, c + 2, i, j) if c < 4 else par(5, m) * op(m, q, 0, i, j)

def stepEntry(m: Nat, q: Nat, i: Nat, j: Nat) -> Real:
    b = blk(LOW, m + 1, q, i)
    c = blk(LOW, m + 1, q, j)
    return stepBlock(m, q, b, c, i - boff(LOW, m + 1, q, b), j - boff(LOW, m + 1, q, c))

def normEntry(m: Nat, q: Nat, i: Nat, j: Nat) -> Real:
    b = blk(0, m, q, i)
    c = blk(0, m, q, j)
    return normBlock(m, q, b, c, i - boff(0, m, q, b), j - boff(0, m, q, c))

assert all(blk(z, m, q, boff(z, m, q, b) + i) == b for m in range(NS + 1) for z in range(2) for q in range(256) for b in range(9) for i in range(bsz(z, m, q, b)))
assert all(dim(0, q) == (1 if q == 1 else 0) and all(dim(m, q) == 0 or 0 < q % 16 and q % 16 < 15 for m in range(NS + 1)) for q in range(256)) and raw(0, 1, 0, 0, 0) == 1 and raw(0, 1, 1, 0, 0) == 0
assert LOW == 0 or all(dim(NS, q) == 0 for q in range(256)) and all(0 < par(6, m) for m in range(NS))
assert LOW == 1 or size(3) < 256 and size(3) % 16 == 1 and all(dim(NS, q) == (1 if q == size(3) else 0) for q in range(256)) and raw(NS, size(3), 1, 0, 0) < 0
assert all(psd(dim(m + 1, q), lambda i, j: gain(m, q, 0, i, j)) for m in range(NS) for q in range(256))
assert LOW == 0 or all(psd(dim(m, q), lambda i, j: raw(m, q, 0, i, j) - (ETA if i == j else 0)) for m in range(NS + 1) for q in range(256))
assert LOW == 0 or all(psd(boff(0, m, q, 9), lambda i, j: normEntry(m, q, i, j)) for m in range(NS) for q in range(256))
assert all(x % 16 == 0 or psd(boff(LOW, x // 256 + 1, x % 256, 9), lambda i, j: stepEntry(x // 256, x % 256, i, j)) for x in range(NS * 256))
```

The certificate's arrays, by value or by size: size = [68, 136, 292415264, 0]; dim: 139 × 256; parD: 11 × 137 × 2; uD: 68 × 68 × 2; rotD: 136 × 136 × 2; negPart: 137 × 137 × 137; tagD: 2 × 912306; freq: 2401 × 512; stream: 3377372; plain: 1263835.

The calls to `show` printed:

```text
[2.976932405660412703526630e-24 +/- 3.14e-35]
[-0.2292200137486376988736018 +/- 4.17e-26]
```

## Proof for the lower bound

Comments that start with `-->` or `/->` are Lean's own output: what is new in the first goal and its hypotheses before the next tactic, apart from very long entries. In them, … is a subterm that hasn't changed since that goal or hypothesis was last shown.

```lean
section -- A.Basic


/-! Semi-inner-product spaces, and nonnegative matrices applied to families of vectors. -/

namespace AIM
open Finset Matrix

/-- A symmetric nonnegative bilinear form. -/
class Hil (V : Type) [AddCommGroup V] [Module ℝ V] where
  ip : V → V → ℝ
  comm : ∀ x y, ip x y = ip y x
  add : ∀ x y z, ip (x + y) z = ip x z + ip y z
  smul : ∀ (k : ℝ) x y, ip (k • x) y = k * ip x y
  nonneg : ∀ x, 0 ≤ ip x x

scoped notation "⟪" x ", " y "⟫" => Hil.ip x y

variable {V : Type} [AddCommGroup V] [Module ℝ V] [Hil V] {α : Type}

theorem ip_comm (x y : V) : ⟪x, y⟫ = ⟪y, x⟫ := Hil.comm x y
theorem ip_nonneg (x : V) : 0 ≤ ⟪x, x⟫ := Hil.nonneg x
@[simp] theorem add_ip (x y z : V) : ⟪x + y, z⟫ = ⟪x, z⟫ + ⟪y, z⟫ := Hil.add x y z
@[simp] theorem smul_ip (k : ℝ) (x y : V) : ⟪k • x, y⟫ = k * ⟪x, y⟫ := Hil.smul k x y
@[simp] theorem zero_ip (x : V) : ⟪0, x⟫ = 0 := by simpa using Hil.smul 0 0 x
@[simp] theorem neg_ip (x y : V) : ⟪-x, y⟫ = -⟪x, y⟫ := by simpa using Hil.smul (-1) x y
@[simp] theorem sub_ip (x y z : V) : ⟪x - y, z⟫ = ⟪x, z⟫ - ⟪y, z⟫ := by simp [sub_eq_add_neg]
@[simp] theorem sum_ip (s : Finset α) (f : α → V) (y : V) :
    ⟪∑ i ∈ s, f i, y⟫ = ∑ i ∈ s, ⟪f i, y⟫ := by
  induction s using Finset.cons_induction <;> simp [*]
@[simp] theorem ip_add (x y z : V) : ⟪z, x + y⟫ = ⟪z, x⟫ + ⟪z, y⟫ := by simp [ip_comm z]
@[simp] theorem ip_smul (k : ℝ) (x z : V) : ⟪z, k • x⟫ = k * ⟪z, x⟫ := by simp [ip_comm z]
@[simp] theorem ip_zero (z : V) : ⟪z, 0⟫ = 0 := by simp [ip_comm z]
@[simp] theorem ip_neg (x z : V) : ⟪z, -x⟫ = -⟪z, x⟫ := by simp [ip_comm z]
@[simp] theorem ip_sub (x y z : V) : ⟪z, x - y⟫ = ⟪z, x⟫ - ⟪z, y⟫ := by simp [ip_comm z]
@[simp] theorem ip_sum (s : Finset α) (f : α → V) (z : V) :
    ⟪z, ∑ i ∈ s, f i⟫ = ∑ i ∈ s, ⟪z, f i⟫ := by simp [ip_comm z]

theorem ip_null {x : V} (h : ⟪x, x⟫ = 0) (y : V) : ⟪x, y⟫ = 0 := by
  by_contra h1
  --> h1 : ¬⟪x, y⟫ = 0  ⊢ False
  have h2 := ip_nonneg (y - ((⟪y, y⟫ + 1) / ⟪x, y⟫) • x)
  --> h2 : 0 ≤ ⟪y - ((⟪y, y⟫ + 1) / ⟪x, y⟫) • x, y - ((⟪y, y⟫ + 1) / ⟪x, y⟫) • x⟫
  simp only [ip_sub, sub_ip, ip_smul, smul_ip, h, ip_comm y x, mul_zero, sub_zero,
    div_mul_cancel₀ _ h1] at h2
  --> h2 : 0 ≤ ⟪y, y⟫ - (⟪y, y⟫ + 1) - (⟪y, y⟫ + 1)
  linarith [ip_nonneg y]

theorem ip_comb (s : Finset α) (x y : α → ℝ) (v w : α → V) :
    ⟪∑ i ∈ s, x i • v i, ∑ j ∈ s, y j • w j⟫ = ∑ i ∈ s, ∑ j ∈ s, x i * ⟪v i, w j⟫ * y j := by
  rw [sum_ip]
  --> ⊢ ∑ i ∈ s, ⟪x i • v i, ∑ j ∈ s, y j • w j⟫ = ∑ i ∈ s, ∑ j ∈ s, x i * ⟪v i, w j⟫ * y j
  refine sum_congr rfl fun i _ => ?_
  --> i : α;  x✝ : i ∈ s  ⊢ ⟪x i • v i, ∑ j ∈ s, y j • w j⟫ = ∑ j ∈ s, x i * ⟪v i, w j⟫ * y j
  rw [ip_sum]
  --> ⊢ ∑ i_1 ∈ s, ⟪x i • v i, y i_1 • w i_1⟫ = ∑ j ∈ s, x i * ⟪v i, w j⟫ * y j
  exact sum_congr rfl fun j _ => by simp; /-> j : α;  x✝ : j ∈ s  ⊢ y j * (x i * ⟪v i, w j⟫) = x i * ⟪v i, w j⟫ * y j -/ ring

/-- The quadratic form of `X` is nonnegative. `X` need not be symmetric. -/
def Pos (s : Finset α) (X : α → α → ℝ) : Prop :=
  ∀ x : α → ℝ, 0 ≤ ∑ i ∈ s, ∑ j ∈ s, x i * X i j * x j

theorem quad_eq [Fintype α] (X : Matrix α α ℝ) (x y : α → ℝ) :
    x ⬝ᵥ X *ᵥ y = ∑ i, ∑ j, x i * X i j * y j := by
  simp [dotProduct, mulVec, Finset.mul_sum, mul_assoc]

theorem psd_iff [Fintype α] {X : Matrix α α ℝ} :
    X.PosSemidef ↔ Xᵀ = X ∧ ∀ x, 0 ≤ x ⬝ᵥ X *ᵥ x := by
  simp [posSemidef_iff_dotProduct_mulVec, IsHermitian]

theorem psd_factor [Fintype α] {X : Matrix α α ℝ} (h : X.PosSemidef) :
    ∃ (n : ℕ) (x : Fin n → α → ℝ), ∀ i j, X i j = ∑ r, x r i * x r j := by
  obtain ⟨n, x, rfl⟩ := posSemidef_iff_eq_sum_vecMulVec.1 h
  --> n : ℕ;  x : Fin n → α → ℝ;  h : (∑ i, vecMulVec (x i) (star (x i))).PosSemidef
  --> ⊢ ∃ n_1 x_1, ∀ (i j : α), (∑ i, vecMulVec (x i) (star (x i))) i j = ∑ r, x_1 r i * x_1 r j
  exact ⟨n, x, by simp [Matrix.sum_apply, vecMulVec_apply]⟩

theorem gram_psd [Fintype α] (v : α → V) : (Matrix.of fun i j => ⟪v i, v j⟫).PosSemidef := by
  refine psd_iff.2 ⟨by ext i j; exact ip_comm _ _, fun x => ?_⟩
  --> x : α → ℝ  ⊢ 0 ≤ x ⬝ᵥ (of fun i j => ⟪v i, v j⟫) *ᵥ x
  rw [quad_eq]
  --> ⊢ 0 ≤ ∑ i, ∑ j, x i * of (fun i j => ⟪v i, v j⟫) i j * x j
  exact (ip_nonneg _).trans_eq (ip_comb univ x x v v)

theorem gram_factor (s : Finset α) (v : α → V) :
    ∃ (n : ℕ) (x : Fin n → α → ℝ), ∀ i ∈ s, ∀ j ∈ s, ⟪v i, v j⟫ = ∑ r, x r i * x r j := by
  classical
  obtain ⟨n, x, h⟩ := psd_factor (gram_psd fun i : s => v i)
  --> n : ℕ;  x : Fin n → ↥s → ℝ;  h : ∀ (i j : ↥s), of (fun i j => ⟪v ↑i, v ↑j⟫) i j = ∑ r, x r i * x r j
  exact ⟨n, fun r i => if h : i ∈ s then x r ⟨i, h⟩ else 0, fun i hi j hj => by
    --> i : α;  hi : i ∈ s;  j : α;  hj : j ∈ s
    --> ⊢ ⟪v i, v j⟫ = ∑ r, (fun r i => if h : i ∈ s then x r ⟨i, h⟩ else 0) r i * (fun r i => if h : i ∈ s then x r ⟨i, h⟩ else 0) r j
    simpa [hi, hj] using h ⟨i, hi⟩ ⟨j, hj⟩⟩

theorem Pos.factor {s : Finset α} {X : α → α → ℝ} (h : Pos s X) {n : ℕ} (x : Fin n → α → ℝ) :
    0 ≤ ∑ i ∈ s, ∑ j ∈ s, X i j * ∑ r, x r i * x r j := by
  refine (sum_nonneg (s := univ) fun r _ => h (x r)).trans_eq ?_
  --> ⊢ ∑ i, ∑ i_1 ∈ s, ∑ j ∈ s, x i i_1 * X i_1 j * x i j = ∑ i ∈ s, ∑ j ∈ s, X i j * ∑ r, x r i * x r j
  rw [sum_comm]
  --> ⊢ ∑ y ∈ s, ∑ x_1, ∑ j ∈ s, x x_1 y * X y j * x x_1 j = ∑ i ∈ s, ∑ j ∈ s, X i j * ∑ r, x r i * x r j
  refine sum_congr rfl fun i _ => ?_
  --> i : α;  x✝ : i ∈ s  ⊢ ∑ x_1, ∑ j ∈ s, x x_1 i * X i j * x x_1 j = ∑ j ∈ s, X i j * ∑ r, x r i * x r j
  rw [sum_comm]
  --> ⊢ ∑ y ∈ s, ∑ x_1, x x_1 i * X i y * x x_1 y = ∑ j ∈ s, X i j * ∑ r, x r i * x r j
  refine sum_congr rfl fun j _ => ?_
  --> j : α;  x✝ : j ∈ s  ⊢ ∑ x_1, x x_1 i * X i j * x x_1 j = X i j * ∑ r, x r i * x r j
  rw [Finset.mul_sum]
  --> ⊢ ∑ x_1, x x_1 i * X i j * x x_1 j = ∑ i_1, X i j * (x i_1 i * x i_1 j)
  exact sum_congr rfl fun r _ => by ring

theorem Pos.vec {s : Finset α} {X : α → α → ℝ} (h : Pos s X) (v : α → V) :
    0 ≤ ∑ i ∈ s, ∑ j ∈ s, X i j * ⟪v i, v j⟫ := by
  obtain ⟨n, x, hx⟩ := gram_factor s v
  --> n : ℕ;  x : Fin n → α → ℝ;  hx : ∀ i ∈ s, ∀ j ∈ s, ⟪v i, v j⟫ = ∑ r, x r i * x r j
  exact (h.factor x).trans_eq
    (sum_congr rfl fun i hi => sum_congr rfl fun j hj => by rw [hx i hi j hj])

theorem Pos.mat [Fintype α] {X : α → α → ℝ} (h : Pos univ X) {Y : Matrix α α ℝ}
    (hY : Y.PosSemidef) : 0 ≤ ∑ i, ∑ j, X i j * Y i j := by
  obtain ⟨n, x, hx⟩ := psd_factor hY
  --> n : ℕ;  x : Fin n → α → ℝ;  hx : ∀ (i j : α), Y i j = ∑ r, x r i * x r j
  simpa only [hx] using h.factor x

theorem Pos.fin {n : ℕ} {X : ℕ → ℕ → ℝ} (h : Pos (range n) X) :
    Pos univ fun i j : Fin n => X i j := fun x => by
  --> ⊢ 0 ≤ ∑ i, ∑ j, x i * (fun i j => X ↑i ↑j) i j * x j
  simpa [sum_range] using h fun i => if h : i < n then x ⟨i, h⟩ else 0

theorem Pos.strict [DecidableEq α] {s : Finset α} {X : α → α → ℝ} {η : ℝ}
    (h : Pos s fun i j => X i j - if i = j then η else 0) (x : α → ℝ) :
    η * ∑ i ∈ s, x i * x i ≤ ∑ i ∈ s, ∑ j ∈ s, x i * X i j * x j := by
  have := h x
  --> this : 0 ≤ ∑ i ∈ s, ∑ j ∈ s, x i * (fun i j => X i j - if i = j then η else 0) i j * x j
  simp only [mul_sub, sub_mul, sum_sub_distrib, sub_nonneg] at this
  --> this : ∑ x_1 ∈ s, ∑ x_2 ∈ s, (x x_1 * if x_1 = x_2 then η else 0) * x x_2 ≤ ∑ x_1 ∈ s, ∑ x_2 ∈ s, x x_1 * X x_1 x_2 * x x_2
  refine le_trans (le_of_eq ?_) this
  --> ⊢ η * ∑ i ∈ s, x i * x i = ∑ x_1 ∈ s, ∑ x_2 ∈ s, (x x_1 * if x_1 = x_2 then η else 0) * x x_2
  rw [Finset.mul_sum]
  --> ⊢ ∑ i ∈ s, η * (x i * x i) = ∑ x_1 ∈ s, ∑ x_2 ∈ s, (x x_1 * if x_1 = x_2 then η else 0) * x x_2
  exact sum_congr rfl fun i hi => by simp [hi]; /-> i : α;  hi : i ∈ s  ⊢ η * (x i * x i) = x i * η * x i -/ ring

theorem Pos.weaken [DecidableEq α] {s : Finset α} {X : α → α → ℝ} {η : ℝ}
    (h : Pos s fun i j => X i j - if i = j then η else 0) (hη : 0 < η) : Pos s X := fun x =>
  (mul_nonneg hη.le (sum_nonneg fun _ _ => mul_self_nonneg _)).trans (h.strict x)

theorem exists_inv [Fintype α] [DecidableEq α] {X : Matrix α α ℝ} {η : ℝ} (hη : 0 < η)
    (h : ∀ x, X *ᵥ x = 0 → η * (x ⬝ᵥ x) ≤ 0) : ∃ Y, X * Y = 1 ∧ Y * X = 1 := by
  refine isUnit_iff_exists.1 (mulVec_injective_iff_isUnit.1 fun x y hxy => ?_)
  --> x y : α → ℝ;  hxy : X *ᵥ x = X *ᵥ y  ⊢ x = y
  have := h (x - y) (by simp [mulVec_sub, hxy])
  --> this : η * (x - y) ⬝ᵥ (x - y) ≤ 0
  refine sub_eq_zero.1 (dotProduct_self_eq_zero.1 (le_antisymm (by nlinarith) ?_))
  --> ⊢ 0 ≤ (x - y) ⬝ᵥ (x - y)
  exact sum_nonneg fun _ _ => mul_self_nonneg _

end AIM

end

section -- A.Fermi


/-! Representations of the anticommutation relations, and the moments of their states. -/

namespace AIM
open Finset Matrix

variable {V : Type} [AddCommGroup V] [Module ℝ V] [Hil V] {ι κ : Type}

/-- Fermions for orbitals with Gram matrix `Γ`. `op i true σ` creates, `op i false σ` annihilates. -/
structure Fermi (Γ : ι → ι → ℝ) (op : ι → Bool → Fin 2 → V →ₗ[ℝ] V) : Prop where
  adj : ∀ i b σ v w, ⟪op i b σ v, w⟫ = ⟪v, op i (!b) σ w⟫
  car : ∀ i j b b' σ τ v, op i b σ (op j b' τ v) =
    (if b ≠ b' ∧ σ = τ then Γ i j else 0) • v - op j b' τ (op i b σ v)

def corr (op : ι → Bool → Fin 2 → V →ₗ[ℝ] V) (ψ : V) (i j : ι) : ℝ :=
  ∑ σ, ⟪op i false σ ψ, op j false σ ψ⟫

def docc (c : Bool → Fin 2 → V →ₗ[ℝ] V) (ψ : V) : ℝ :=
  ⟪c false 0 (c false 1 ψ), c false 0 (c false 1 ψ)⟫

def comb (op : ι → Bool → Fin 2 → V →ₗ[ℝ] V) (s : Finset ι) (f : ι → ℝ) (b : Bool) (σ : Fin 2) :
    V →ₗ[ℝ] V := ∑ i ∈ s, f i • op i b σ

variable {Γ : ι → ι → ℝ} {op : ι → Bool → Fin 2 → V →ₗ[ℝ] V}

theorem corr_comm (ψ : V) (i j : ι) : corr op ψ i j = corr op ψ j i :=
  sum_congr rfl fun _ _ => ip_comm _ _

theorem comb_apply (s : Finset ι) (f : ι → ℝ) (b σ) (v : V) :
    comb op s f b σ v = ∑ i ∈ s, f i • op i b σ v := by simp [comb]

theorem comb_comb (s : Finset ι) (f g : ι → ℝ) (b b' σ τ) (v : V) :
    comb op s f b σ (comb op s g b' τ v) =
      ∑ i ∈ s, ∑ j ∈ s, (f i * g j) • op i b σ (op j b' τ v) := by
  rw [comb_apply, comb_apply]
  --> ⊢ ∑ i ∈ s, f i • (op i b σ) (∑ i ∈ s, g i • (op i b' τ) v) = …
  simp [Finset.smul_sum, smul_smul]

theorem Fermi.map (F : Fermi Γ op) (s : Finset ι) (T : κ → ι → ℝ) :
    Fermi (fun k l => ∑ i ∈ s, ∑ j ∈ s, T k i * Γ i j * T l j) fun k => comb op s (T k) where
  adj := by simp [comb, F.adj]
  car k l b b' σ τ v := by
    --> ⊢ (comb op s (T k) b σ) ((comb op s (T l) b' τ) v) = (if b ≠ b' ∧ σ = τ then ∑ i ∈ s, ∑ j ∈ s, T k i * Γ i j * T l j else 0) • v - (comb op s (T l) b' τ) ((comb op s (T k) b σ) v)
    rw [comb_comb, comb_comb, eq_sub_iff_add_eq, add_comm, sum_comm]
    --> ⊢ ∑ y ∈ s, ∑ x ∈ s, (T l x * T k y) • (op x b' τ) ((op y b σ) v) + ∑ i ∈ s, ∑ j ∈ s, (T k i * T l j) • (op i b σ) ((op j b' τ) v) = …
    simp only [← sum_add_distrib, ite_sum_zero, sum_smul]
    --> ⊢ ∑ x ∈ s, ∑ x_1 ∈ s, ((T l x_1 * T k x) • (op x_1 b' τ) ((op x b σ) v) + (T k x * T l x_1) • (op x b σ) ((op x_1 b' τ) v)) = ∑ x ∈ s, ∑ i ∈ s, (if b ≠ b' ∧ σ = τ then T k x * Γ x i * T l i else 0) • v
    refine sum_congr rfl fun i _ => sum_congr rfl fun j _ => ?_
    --> i : ι;  x✝¹ : i ∈ s;  j : ι;  x✝ : j ∈ s
    --> ⊢ (T l j * T k i) • (op j b' τ) ((op i b σ) v) + (T k i * T l j) • (op i b σ) ((op j b' τ) v) = (if b ≠ b' ∧ σ = τ then T k i * Γ i j * T l j else 0) • v
    rw [F.car i j]
    --> ⊢ … + (T k i * T l j) • ((if b ≠ b' ∧ σ = τ then Γ i j else 0) • v - (op j b' τ) ((op i b σ) v)) = …
    split_ifs <;> module

theorem corr_map (s : Finset ι) (T : κ → ι → ℝ) (ψ : V) (k l : κ) :
    corr (fun k => comb op s (T k)) ψ k l = ∑ i ∈ s, ∑ j ∈ s, T k i * corr op ψ i j * T l j := by
  simp only [corr, comb_apply, ip_comb, Fin.sum_univ_two, mul_add, add_mul, sum_add_distrib]

theorem Fermi.comap (F : Fermi Γ op) (f : κ → ι) {Γ' : κ → κ → ℝ}
    (h : ∀ k l, Γ' k l = Γ (f k) (f l)) : Fermi Γ' fun k => op (f k) :=
  ⟨fun _ => F.adj _, fun k l => h k l ▸ F.car _ _⟩

theorem Fermi.hole (F : Fermi Γ op) (i j σ) (v : V) :
    ⟪op i true σ v, op j true σ v⟫ = Γ i j * ⟪v, v⟫ - ⟪op i false σ v, op j false σ v⟫ := by
  rw [ip_comm (op i false σ v), F.adj, F.adj, F.car]
  --> ⊢ ⟪v, (if (!true) ≠ true ∧ σ = σ then Γ i j else 0) • v - (op j true σ) ((op i (!true) σ) v)⟫ = Γ i j * ⟪v, v⟫ - ⟪v, (op j (!false) σ) ((op i false σ) v)⟫
  simp

instance : Hil (Fin 4 → V) where
  ip x y := ∑ i, ⟪x i, y i⟫
  comm x y := sum_congr rfl fun _ _ => ip_comm _ _
  add := by simp [sum_add_distrib]
  smul := by simp [Finset.mul_sum]
  nonneg x := sum_nonneg fun _ _ => ip_nonneg _

theorem ip_four (x y : Fin 4 → V) :
    ⟪x, y⟫ = ⟪x 0, y 0⟫ + ⟪x 1, y 1⟫ + ⟪x 2, y 2⟫ + ⟪x 3, y 3⟫ :=
  Fin.sum_univ_four fun i => ⟪x i, y i⟫

def twist (f : V →ₗ[ℝ] V) : (Fin 4 → V) →ₗ[ℝ] Fin 4 → V :=
  LinearMap.pi fun i => (![1, -1, -1, 1] i : ℝ) • f ∘ₗ .proj i

def ancilla (b : Bool) (σ : Fin 2) : (Fin 4 → V) →ₗ[ℝ] Fin 4 → V :=
  LinearMap.pi (if b then (if σ = 0 then ![0, .proj 0, 0, .proj 2] else ![0, 0, .proj 0, -.proj 1])
    else if σ = 0 then ![.proj 1, 0, .proj 3, 0] else ![.proj 2, -.proj 3, 0, 0])

theorem Fermi.extend (F : Fermi Γ op) (e : ι → ℝ) :
    Fermi (fun i j => Γ i j + e i * e j) fun i b σ => twist (op i b σ) + e i • ancilla b σ where
  adj i b σ v w := by
    --> ⊢ ⟪(twist (op i b σ) + e i • ancilla b σ) v, w⟫ = ⟪v, (twist (op i (!b) σ) + e i • ancilla (!b) σ) w⟫
    cases b <;> fin_cases σ <;> simp [ip_four, twist, ancilla, F.adj]
  car i j b b' σ τ v := by
    --> ⊢ (twist (op i b σ) + e i • ancilla b σ) ((twist (op j b' τ) + e j • ancilla b' τ) v) = (if b ≠ b' ∧ σ = τ then Γ i j + e i * e j else 0) • v - (twist (op j b' τ) + e j • ancilla b' τ) ((twist (op i b σ) + e i • ancilla b σ) v)
    have h1 (f : V →ₗ[ℝ] V) (b σ) : twist f (ancilla b σ v) = -ancilla b σ (twist f v) := by
      ext k
      --> k : Fin 4  ⊢ (twist f) ((ancilla b σ) v) k = (-(ancilla b σ) ((twist f) v)) k
      cases b <;> fin_cases σ <;> fin_cases k <;> simp [twist, ancilla]
    have h2 : ancilla b σ (ancilla b' τ v) =
        (if b ≠ b' ∧ σ = τ then 1 else 0 : ℝ) • v - ancilla b' τ (ancilla b σ v) := by
      ext k
      --> k : Fin 4  ⊢ (ancilla b σ) ((ancilla b' τ) v) k = (… - (ancilla b' τ) ((ancilla b σ) v)) k
      cases b <;> cases b' <;> fin_cases σ <;> fin_cases τ <;> fin_cases k <;> simp [ancilla]
    have h3 : twist (op i b σ) (twist (op j b' τ) v) =
        (if b ≠ b' ∧ σ = τ then Γ i j else 0) • v - twist (op j b' τ) (twist (op i b σ) v) := by
      ext k
      --> k : Fin 4  ⊢ (twist (op i b σ)) ((twist (op j b' τ)) v) k = (… - …) k
      fin_cases k <;> simp [twist, F.car i j b b', -ite_smul]
    simp only [LinearMap.add_apply, LinearMap.smul_apply, map_add, _root_.map_smul, h1, h2, h3]
    split_ifs <;> module

/-- Some state has one-body density matrix `γ`, and double occupancy `D` in orbital `o`. -/
def Rep0 (Γ : ι → ι → ℝ) (o : ι) (D : ℝ) (γ : ι → ι → ℝ) : Prop :=
  ∃ (V : Type) (_ : AddCommGroup V) (_ : Module ℝ V) (_ : Hil V)
    (op : ι → Bool → Fin 2 → V →ₗ[ℝ] V) (ψ : V),
    Fermi Γ op ∧ ⟪ψ, ψ⟫ = 1 ∧ docc (op o) ψ = D ∧ corr op ψ = γ

variable {o : ι} {D : ℝ} {γ : ι → ι → ℝ}

theorem Rep0.map (h : Rep0 Γ o D γ) [Fintype ι] [DecidableEq ι] (T : κ → ι → ℝ) (o' : κ)
    (ho : ∀ i, T o' i = if i = o then 1 else 0) :
    Rep0 (fun k l => ∑ i, ∑ j, T k i * Γ i j * T l j) o' D
      fun k l => ∑ i, ∑ j, T k i * γ i j * T l j := by
  obtain ⟨V, _, _, _, op, ψ, F, h1, rfl, rfl⟩ := h
  --> V : Type;  w✝² : AddCommGroup V;  w✝¹ : Module ℝ V;  w✝ : Hil V;  op : ι → Bool → Fin 2 → V →ₗ[ℝ] V
  --> ψ : V;  F : Fermi Γ op;  h1 : ⟪ψ, ψ⟫ = 1
  --> ⊢ Rep0 … o' (docc (op o) ψ) fun k l => ∑ i, ∑ j, T k i * corr op ψ i j * T l j
  exact ⟨V, _, _, _, _, ψ, F.map univ T, h1, by simp [docc, comb, ho], by
    --> ⊢ corr (fun k => comb op univ (T k)) ψ = fun k l => ∑ i, ∑ j, T k i * corr op ψ i j * T l j
    ext k l; /-> k l : κ  ⊢ corr (fun k => comb op univ (T k)) ψ k l = ∑ i, ∑ j, T k i * corr op ψ i j * T l j -/ apply corr_map⟩

theorem Rep0.comap (f : κ → ι) {o : κ} (h : Rep0 Γ (f o) D γ) {Γ' γ' : κ → κ → ℝ}
    (h1 : ∀ k l, Γ' k l = Γ (f k) (f l)) (h2 : ∀ k l, γ' k l = γ (f k) (f l)) :
    Rep0 Γ' o D γ' := by
  obtain ⟨V, _, _, _, op, ψ, F, h3, rfl, rfl⟩ := h
  --> V : Type;  w✝² : AddCommGroup V;  w✝¹ : Module ℝ V;  w✝ : Hil V;  op : ι → Bool → Fin 2 → V →ₗ[ℝ] V
  --> ψ : V;  F : Fermi Γ op;  h3 : ⟪ψ, ψ⟫ = 1;  h2 : ∀ (k l : κ), γ' k l = corr op ψ (f k) (f l)
  --> ⊢ Rep0 Γ' o (docc (op (f o)) ψ) γ'
  exact ⟨V, _, _, _, _, ψ, F.comap f h1, h3, rfl, by ext k l; /-> k l : κ  ⊢ corr (fun k => op (f k)) ψ k l = γ' k l -/ exact (h2 k l).symm⟩

theorem Rep0.extend (h : Rep0 Γ o D γ) (e : ι → ℝ) (he : e o = 0) {n : ℝ} (hn : n = 0 ∨ n = 2) :
    Rep0 (fun i j => Γ i j + e i * e j) o D fun i j => γ i j + n * (e i * e j) := by
  obtain ⟨V, _, _, _, op, ψ, F, h1, rfl, rfl⟩ := h
  --> V : Type;  w✝² : AddCommGroup V;  w✝¹ : Module ℝ V;  w✝ : Hil V;  op : ι → Bool → Fin 2 → V →ₗ[ℝ] V
  --> ψ : V;  F : Fermi Γ op;  h1 : ⟪ψ, ψ⟫ = 1
  --> ⊢ Rep0 (fun i j => Γ i j + e i * e j) o (docc (op o) ψ) fun i j => corr op ψ i j + n * (e i * e j)
  refine ⟨_, _, _, _, _, if n = 0 then ![ψ, 0, 0, 0] else ![0, 0, 0, ψ], F.extend e, ?_, ?_, ?_⟩
  --> ⊢ ⟪if n = 0 then ![ψ, 0, 0, 0] else ![0, 0, 0, ψ], if n = 0 then ![ψ, 0, 0, 0] else ![0, 0, 0, ψ]⟫ = 1
  · split_ifs <;> simp [ip_four, h1]
  --> ⊢ docc (fun b σ => twist (op o b σ) + e o • ancilla b σ) (if n = 0 then ![ψ, 0, 0, 0] else ![0, 0, 0, ψ]) = docc (op o) ψ
  · split_ifs <;> simp [ip_four, docc, he, twist]
  --> ⊢ corr (fun i b σ => twist (op i b σ) + e i • ancilla b σ) (if n = 0 then ![ψ, 0, 0, 0] else ![0, 0, 0, ψ]) = …
  · ext i j
    --> i j : ι  ⊢ corr … … i j = corr op ψ i j + n * (e i * e j)
    rcases hn with rfl | rfl <;> simp [ip_four, corr, twist, ancilla, h1]
    --> ⊢ ⟪(op i false 0) ψ, (op j false 0) ψ⟫ + e j * e i + (⟪(op i false 1) ψ, (op j false 1) ψ⟫ + e j * e i) = ⟪(op i false 0) ψ, (op j false 0) ψ⟫ + ⟪(op i false 1) ψ, (op j false 1) ψ⟫ + 2 * (e i * e j)
    ring

theorem Rep0.extends (h : Rep0 Γ o D γ) (s : Finset κ) (e : κ → ι → ℝ) (he : ∀ r, e r o = 0)
    {n : ℝ} (hn : n = 0 ∨ n = 2) :
    Rep0 (fun i j => Γ i j + ∑ r ∈ s, e r i * e r j) o D
      fun i j => γ i j + n * ∑ r ∈ s, e r i * e r j := by
  induction s using Finset.cons_induction with
  --> ⊢ Rep0 (fun i j => Γ i j + ∑ r ∈ ∅, e r i * e r j) o D fun i j => γ i j + n * ∑ r ∈ ∅, e r i * e r j
  | empty => simpa using h
  | cons r s hr ih =>
    --> r : κ;  hr : r ∉ s
    --> ih : Rep0 (fun i j => Γ i j + ∑ r ∈ s, e r i * e r j) o D fun i j => γ i j + n * ∑ r ∈ s, e r i * e r j
    --> ⊢ Rep0 (fun i j => Γ i j + ∑ r ∈ cons r s hr, e r i * e r j) o D fun i j => γ i j + n * ∑ r ∈ cons r s hr, e r i * e r j
    refine (ih.extend (e r) (he r) hn).comap id ?_ ?_ <;> intro i j <;>
      simp only [sum_cons, id] <;> ring

theorem Rep0.bounds (h : Rep0 Γ o D γ) [Fintype ι] (ho : Γ o o = 1) :
    (Matrix.of γ).PosSemidef ∧ (Matrix.of fun i j => 2 * Γ i j - γ i j).PosSemidef ∧
      -1 ≤ 3 * D - γ o o := by
  obtain ⟨V, _, _, _, op, ψ, F, h1, rfl, rfl⟩ := h
  --> V : Type;  w✝² : AddCommGroup V;  w✝¹ : Module ℝ V;  w✝ : Hil V;  op : ι → Bool → Fin 2 → V →ₗ[ℝ] V
  --> ψ : V;  F : Fermi Γ op;  h1 : ⟪ψ, ψ⟫ = 1
  --> ⊢ (of (corr op ψ)).PosSemidef ∧ (of fun i j => 2 * Γ i j - corr op ψ i j).PosSemidef ∧ -1 ≤ 3 * docc (op o) ψ - corr op ψ o o
  have h (b) := (gram_psd fun i => op i b 0 ψ).add (gram_psd fun i => op i b 1 ψ)
  --> h : ∀ (b : Bool), ((of fun i j => ⟪(op i b 0) ψ, (op j b 0) ψ⟫) + of fun i j => ⟪(op i b 1) ψ, (op j b 1) ψ⟫).PosSemidef
  refine ⟨?_, ?_, ?_⟩
  --> ⊢ (of (corr op ψ)).PosSemidef
  · convert h false
    --> ⊢ of (corr op ψ) = (of fun i j => ⟪(op i false 0) ψ, (op j false 0) ψ⟫) + of fun i j => ⟪(op i false 1) ψ, (op j false 1) ψ⟫
    ext i j
    --> i j : ι  ⊢ of (corr op ψ) i j = (… + …) i j
    simp [corr]
  --> ⊢ (of fun i j => 2 * Γ i j - corr op ψ i j).PosSemidef
  · convert h true
    --> ⊢ … = (of fun i j => ⟪(op i true 0) ψ, (op j true 0) ψ⟫) + of fun i j => ⟪(op i true 1) ψ, (op j true 1) ψ⟫
    ext i j
    --> i j : ι  ⊢ of (fun i j => 2 * Γ i j - corr op ψ i j) i j = (… + …) i j
    simp [corr, F.hole, h1]
    --> ⊢ 2 * Γ i j - (⟪(op i false 0) ψ, (op j false 0) ψ⟫ + ⟪(op i false 1) ψ, (op j false 1) ψ⟫) = Γ i j - ⟪(op i false 0) ψ, (op j false 0) ψ⟫ + (Γ i j - ⟪(op i false 1) ψ, (op j false 1) ψ⟫)
    ring
  --> ⊢ -1 ≤ 3 * docc (op o) ψ - corr op ψ o o
  · have h2 := ip_nonneg (op o true 0 (op o true 1 ψ))
    --> h2 : 0 ≤ ⟪(op o true 0) ((op o true 1) ψ), (op o true 0) ((op o true 1) ψ)⟫
    rw [F.hole, F.hole, F.car] at h2
    --> h2 : 0 ≤ Γ o o * (Γ o o * ⟪ψ, ψ⟫ - ⟪(op o false 1) ψ, (op o false 1) ψ⟫) - ⟪(if false ≠ true ∧ 0 = 1 then Γ o o else 0) • ψ - (op o true 1) ((op o false 0) ψ), (if false ≠ true ∧ 0 = 1 then Γ o o else 0) • ψ - (op o true 1) ((op o false 0) ψ)⟫
    simp [F.hole, F.car o o false false 1 0, ho, h1] at h2
    --> h2 : ⟪(op o false 0) ψ, (op o false 0) ψ⟫ ≤ 1 - … + ⟪(op o false 0) ((op o false 1) ψ), (op o false 0) ((op o false 1) ψ)⟫
    simp only [corr, docc, Fin.sum_univ_two]
    --> ⊢ -1 ≤ 3 * ⟪(op o false 0) ((op o false 1) ψ), (op o false 0) ((op o false 1) ψ)⟫ - (⟪(op o false 0) ψ, (op o false 0) ψ⟫ + ⟪(op o false 1) ψ, (op o false 1) ψ⟫)
    linarith [ip_nonneg (op o false 0 (op o false 1 ψ))]

end AIM

end

section -- A.Model


/-! The impurity coupled to an arbitrary finite bath, and the comparison of different baths. -/

namespace AIM
open Finset Matrix

variable {ι κ : Type} [Fintype ι] [DecidableEq ι] [Fintype κ] [DecidableEq κ]

@[simp] def bord (n : ℝ) (x : ι → ℝ) (γ : Matrix ι ι ℝ) : Option ι → Option ι → ℝ
  | none, none => n
  | none, some j => x j
  | some i, none => x i
  | some i, some j => γ i j

/-- Some state has impurity energy `W`, impurity-bath correlation `x` and bath density matrix `γ`. -/
def Rep (W : ℝ) (x : ι → ℝ) (γ : Matrix ι ι ℝ) : Prop :=
  ∃ n D, W = 3 * D - n ∧ Rep0 (fun i j => if i = j then 1 else 0) none D (bord n x γ)

variable {W E n : ℝ} {x v : ι → ℝ} {γ h : Matrix ι ι ℝ}

theorem conj_entry (T : Matrix κ ι ℝ) (γ : Matrix ι ι ℝ) (S : Matrix ι κ ℝ) (k l) :
    (T * γ * S) k l = ∑ i, ∑ j, T k i * γ i j * S j l := by
  rw [Matrix.mul_assoc]
  --> ⊢ (T * (γ * S)) k l = ∑ i, ∑ j, T k i * γ i j * S j l
  simp [mul_apply, Finset.mul_sum, mul_assoc]

theorem Rep.dilate (H : Rep W x γ) (T : Matrix κ ι ℝ) {P Q : Matrix κ κ ℝ} (hP : P.PosSemidef)
    (hQ : Q.PosSemidef) (hT : T * Tᵀ + P + Q = 1) :
    Rep W (T *ᵥ x) (T * γ * Tᵀ + (2 : ℝ) • Q) := by
  obtain ⟨n, D, hW, H⟩ := H
  --> n D : ℝ;  hW : W = 3 * D - n;  H : Rep0 (fun i j => if i = j then 1 else 0) none D (bord n x γ)
  obtain ⟨_, p, hp⟩ := psd_factor hP
  --> w✝ : ℕ;  p : Fin w✝ → κ → ℝ;  hp : ∀ (i j : κ), P i j = ∑ r, p r i * p r j
  obtain ⟨_, q, hq⟩ := psd_factor hQ
  --> p : Fin w✝¹ → κ → ℝ;  q : Fin w✝ → κ → ℝ;  hq : ∀ (i j : κ), Q i j = ∑ r, q r i * q r j
  have H1 := H.map (fun (k : Option κ) i => k.elim (if i = none then 1 else 0)
    fun k => i.elim 0 (T k)) none (fun _ => rfl)
  --> H1 : Rep0 (fun k l => ∑ i, ∑ j, ((k.elim (if i = none then 1 else 0) fun k => i.elim 0 (T k)) * if i = j then 1 else 0) * l.elim (if j = none then 1 else 0) fun k => j.elim 0 (T k)) none D fun k l => ∑ i, ∑ j, (k.elim (if i = none then 1 else 0) fun k => i.elim 0 (T k)) * bord n x γ i j * l.elim (if j = none then 1 else 0) fun k => j.elim 0 (T k)
  have H2 := H1.extends univ (fun r k => k.elim 0 (p r)) (fun _ => rfl) (.inl rfl)
  have H3 := H2.extends univ (fun r k => k.elim 0 (q r)) (fun _ => rfl) (.inr rfl)
  refine ⟨n, D, hW, H3.comap id ?_ ?_⟩ <;> rintro (_ | k) (_ | l) <;>
    simp [mulVec, dotProduct, conj_entry, mul_comm (x _), hq]
  --> k l : κ  ⊢ (if k = l then 1 else 0) = ∑ i, T k i * T l i + ∑ r, p r k * p r l + ∑ r, q r k * q r l
  simpa [mul_apply, hp, hq, one_apply] using (congrFun₂ hT k l).symm

theorem Rep.bounds (H : Rep W x γ) : -1 ≤ W ∧ ∃ n, (of (bord n x γ)).PosSemidef ∧
    (of (bord (2 - n) (-x) ((2 : ℝ) • 1 - γ))).PosSemidef := by
  obtain ⟨n, D, rfl, H⟩ := H
  --> n D : ℝ;  H : Rep0 (fun i j => if i = j then 1 else 0) none D (bord n x γ)
  --> ⊢ -1 ≤ 3 * D - n ∧ ∃ n, (of (bord n x γ)).PosSemidef ∧ (of (bord (2 - n) (-x) (2 • 1 - γ))).PosSemidef
  obtain ⟨h1, h2, h3⟩ := H.bounds (if_pos rfl)
  --> h1 : (of (bord n x γ)).PosSemidef
  --> h2 : (of fun i j => (2 * if i = j then 1 else 0) - bord n x γ i j).PosSemidef
  --> h3 : -1 ≤ 3 * D - bord n x γ none none
  refine ⟨h3, n, h1, ?_⟩
  --> ⊢ (of (bord (2 - n) (-x) (2 • 1 - γ))).PosSemidef
  convert h2 using 2
  --> ⊢ bord (2 - n) (-x) (2 • 1 - γ) = fun i j => (2 * if i = j then 1 else 0) - bord n x γ i j
  ext (_ | k) (_ | l) <;> simp [one_apply]

theorem bord_quad (y : Option ι → ℝ) : ∑ i, ∑ j, y i * bord n x γ i j * y j =
    n * y none ^ 2 + 2 * y none * (x ⬝ᵥ y ∘ some) + y ∘ some ⬝ᵥ γ *ᵥ y ∘ some := by
  rw [quad_eq]
  --> ⊢ … = … + ∑ i, ∑ j, (y ∘ some) i * γ i j * (y ∘ some) j
  simp only [Fintype.sum_option, bord, dotProduct, Finset.mul_sum, add_assoc, ← sum_add_distrib,
    Function.comp]
  --> ⊢ y none * n * y none + ∑ x_1, (y none * x x_1 * y (some x_1) + (y (some x_1) * x x_1 * y none + ∑ x, y (some x_1) * γ x_1 x * y (some x))) = n * y none ^ 2 + ∑ x_1, (2 * y none * (x x_1 * y (some x_1)) + ∑ x, y (some x_1) * γ x_1 x * y (some x))
  exact congrArg₂ _ (by ring) (sum_congr rfl fun i _ => by ring)

theorem bord_pos (H : (of (bord n x γ)).PosSemidef) (f : κ → ι) {c : ℝ} {r : κ → ℝ}
    {R : Matrix κ κ ℝ} (h : ∀ t y, 0 ≤ c * t ^ 2 + 2 * t * (r ⬝ᵥ y) + y ⬝ᵥ R *ᵥ y) :
    0 ≤ c * n + 2 * ∑ k, r k * x (f k) + ∑ k, ∑ l, R k l * γ (f k) (f l) := by
  have h1 : Pos univ (bord c r R) := fun y => by rw [bord_quad]; /-> y : Option κ → ℝ  ⊢ 0 ≤ c * y none ^ 2 + 2 * y none * r ⬝ᵥ y ∘ some + y ∘ some ⬝ᵥ R *ᵥ y ∘ some -/ apply h
  have := h1.mat (H.submatrix (Option.map f))
  --> this : 0 ≤ ∑ i, ∑ j, bord c r R i j * (of (bord n x γ)).submatrix (Option.map f) (Option.map f) i j
  simp [sum_add_distrib] at this
  --> this : 0 ≤ c * n + ∑ x_1, r x_1 * x (f x_1) + (∑ x_1, r x_1 * x (f x_1) + ∑ x, ∑ x_1, R x x_1 * γ (f x) (f x_1))
  linarith

theorem Rep.abs_le (H : Rep W x γ) : (∀ v, v ⬝ᵥ x ≤ 2 * √(∑ i, v i ^ 2)) ∧ ∀ i j, |γ i j| ≤ 2 := by
  obtain ⟨-, n, h1, h2⟩ := H.bounds
  --> n : ℝ;  h1 : (of (bord n x γ)).PosSemidef;  h2 : (of (bord (2 - n) (-x) (2 • 1 - γ))).PosSemidef
  have q {n x γ} (h : (of (bord n x γ)).PosSemidef) (t : ℝ) (y : ι → ℝ) :
      0 ≤ n * t ^ 2 + 2 * t * (x ⬝ᵥ y) + y ⬝ᵥ γ *ᵥ y :=
    ((psd_iff.1 h).2 fun i => i.elim t y).trans_eq ((quad_eq _ _ _).trans (bord_quad _))
  refine ⟨fun v => ?_, fun i j => ?_⟩
  --> v : ι → ℝ  ⊢ v ⬝ᵥ x ≤ 2 * √(∑ i, v i ^ 2)
  · have a := q h1 (-(x ⬝ᵥ v) / 2) v
    --> a : 0 ≤ n * (-(x ⬝ᵥ v) / 2) ^ 2 + 2 * (-(x ⬝ᵥ v) / 2) * x ⬝ᵥ v + v ⬝ᵥ γ *ᵥ v
    have b := q h2 0 v
    --> b : 0 ≤ (2 - n) * 0 ^ 2 + 2 * 0 * -x ⬝ᵥ v + v ⬝ᵥ (2 • 1 - γ) *ᵥ v
    have c : 0 ≤ 2 - n := h2.diag_nonneg (i := none)
    have d : v ⬝ᵥ v = ∑ i, v i ^ 2 := by simp [dotProduct, sq]
    simp [sub_mulVec, smul_mulVec] at b
    --> b : v ⬝ᵥ γ *ᵥ v ≤ 2 * v ⬝ᵥ v
    have : (x ⬝ᵥ v) / 2 ≤ √(∑ i, v i ^ 2) :=
      Real.le_sqrt_of_sq_le (by nlinarith [mul_nonneg c (sq_nonneg (x ⬝ᵥ v))])
    linarith [dotProduct_comm x v]
  --> i j : ι
  · have a (t : ℝ) := q h1 0 (Pi.single i 1 + Pi.single j t)
    --> a : ∀ (t : ℝ), 0 ≤ n * 0 ^ 2 + 2 * 0 * x ⬝ᵥ (Pi.single i 1 + Pi.single j t) + (Pi.single i 1 + Pi.single j t) ⬝ᵥ γ *ᵥ (Pi.single i 1 + Pi.single j t)
    have b (i) := h2.diag_nonneg (i := some i)
    --> b : ∀ (i : ι), 0 ≤ of (bord (2 - n) (-x) (2 • 1 - γ)) (some i) (some i)
    have c : γ j i = γ i j := congrFun₂ (psd_iff.1 h1).1 (some i) (some j)
    simp [mulVec_add] at a b
    --> a : ∀ (t : ℝ), 0 ≤ γ i i + t * γ j i + t * (γ i j + t * γ j j);  b : ∀ (i : ι), γ i i ≤ 2
    exact _root_.abs_le.2 ⟨by linarith [a 1, b i, b j], by linarith [a (-1), b i, b j]⟩

def fro (h γ : Matrix ι ι ℝ) : ℝ := ∑ i, ∑ j, h i j * γ i j

theorem fro_eq : fro h γ = (h * γᵀ).trace := by simp [fro, trace, mul_apply]

/-- With coupling `v` and bath Hamiltonian `h`, some state has energy at most `E`. -/
def Ach (v : ι → ℝ) (h : Matrix ι ι ℝ) (E : ℝ) : Prop :=
  ∃ W x γ, Rep W x γ ∧ W + 2 * (v ⬝ᵥ x) + fro h γ ≤ E

theorem Ach.le {E'} (H : Ach v h E) (hE : E ≤ E') : Ach v h E' := by
  obtain ⟨W, x, γ, H, h1⟩ := H
  --> W : ℝ;  x : ι → ℝ;  γ : Matrix ι ι ℝ;  H : Rep W x γ;  h1 : W + 2 * v ⬝ᵥ x + fro h γ ≤ E
  exact ⟨W, x, γ, H, h1.trans hE⟩

theorem Ach.dilate (T : Matrix ι κ ℝ) (H : Ach (v ᵥ* T) (Tᵀ * h * T) E) {P Q : Matrix ι ι ℝ}
    (hP : P.PosSemidef) (hQ : Q.PosSemidef) (hT : T * Tᵀ + P + Q = 1) :
    Ach v h (E + 2 * (h * Qᵀ).trace) := by
  obtain ⟨W, x, γ, H, h1⟩ := H
  --> W : ℝ;  x : κ → ℝ;  γ : Matrix κ κ ℝ;  H : Rep W x γ
  --> h1 : W + 2 * v ᵥ* T ⬝ᵥ x + fro (Tᵀ * h * T) γ ≤ E
  refine ⟨_, _, _, H.dilate T hP hQ hT, ?_⟩
  --> ⊢ W + 2 * v ⬝ᵥ T *ᵥ x + fro h (T * γ * Tᵀ + 2 • Q) ≤ E + 2 * (h * Qᵀ).trace
  simp only [fro_eq, Matrix.mul_assoc, trace_mul_comm Tᵀ] at h1
  --> h1 : W + 2 * v ᵥ* T ⬝ᵥ x + (h * (T * (γᵀ * Tᵀ))).trace ≤ E
  simp [fro_eq, dotProduct_mulVec, Matrix.mul_add, Matrix.mul_assoc]
  --> ⊢ W + 2 * v ᵥ* T ⬝ᵥ x + ((h * (T * (γᵀ * Tᵀ))).trace + 2 * (h * Qᵀ).trace) ≤ E + 2 * (h * Qᵀ).trace
  linarith

theorem Ach.contract (T : Matrix ι κ ℝ) (H : Ach (v ᵥ* T) (Tᵀ * h * T) E)
    (hT : (1 - T * Tᵀ).PosSemidef) : Ach v h E := by
  simpa using H.dilate T hT .zero (by simp)

theorem Ach.perturb (H : Ach v h E) (v' : ι → ℝ) (h' : Matrix ι ι ℝ) :
    Ach v' h' (E + (4 * √(∑ i, (v' i - v i) ^ 2) + 2 * ∑ i, ∑ j, |h' i j - h i j|)) := by
  obtain ⟨W, x, γ, H, h1⟩ := H
  --> W : ℝ;  x : ι → ℝ;  γ : Matrix ι ι ℝ;  H : Rep W x γ;  h1 : W + 2 * v ⬝ᵥ x + fro h γ ≤ E
  refine ⟨W, x, γ, H, ?_⟩
  --> ⊢ W + 2 * v' ⬝ᵥ x + fro h' γ ≤ E + (4 * √(∑ i, (v' i - v i) ^ 2) + 2 * ∑ i, ∑ j, |h' i j - h i j|)
  have a := H.abs_le.1 (v' - v)
  --> a : (v' - v) ⬝ᵥ x ≤ 2 * √(∑ i, (v' - v) i ^ 2)
  have b : fro h' γ - fro h γ ≤ 2 * ∑ i, ∑ j, |h' i j - h i j| := by
    simp only [fro, ← sum_sub_distrib, Finset.mul_sum, ← sub_mul]
    --> ⊢ ∑ x, ∑ x_1, (h' x x_1 - h x x_1) * γ x x_1 ≤ ∑ x, ∑ i, 2 * |h' x i - h x i|
    refine sum_le_sum fun i _ => sum_le_sum fun j _ => (le_abs_self _).trans ?_
    --> i : ι;  x✝¹ : i ∈ univ;  j : ι;  x✝ : j ∈ univ  ⊢ |(h' i j - h i j) * γ i j| ≤ 2 * |h' i j - h i j|
    rw [abs_mul, mul_comm]
    --> ⊢ |γ i j| * |h' i j - h i j| ≤ 2 * |h' i j - h i j|
    exact mul_le_mul_of_nonneg_right (H.abs_le.2 i j) (abs_nonneg _)
  simp only [sub_dotProduct, Pi.sub_apply] at a
  --> a : v' ⬝ᵥ x - v ⬝ᵥ x ≤ 2 * √(∑ x, (v' x - v x) ^ 2)
  linarith

theorem Ach.bdd (v : ι → ℝ) (h : Matrix ι ι ℝ) : ∃ C, ∀ E, Ach v h E → -1 ≤ E + C :=
  ⟨_, fun E H => (by
    rintro E ⟨W, x, γ, H, h1⟩
    --> H✝ : Ach v h E✝;  W : ℝ;  x : ι → ℝ;  γ : Matrix ι ι ℝ;  H : Rep W x γ
    --> h1 : W + 2 * 0 ⬝ᵥ x + fro 0 γ ≤ E
    exact H.bounds.1.trans (by simpa [fro] using h1) : ∀ E, Ach (0 : ι → ℝ) 0 E → -1 ≤ E) _
      (H.perturb 0 0)⟩

theorem Ach.free_ge {ε : ι → ℝ} (H : Ach 0 (diagonal ε) E) : -1 + 2 * ∑ i, min (ε i) 0 ≤ E := by
  obtain ⟨W, x, γ, H, h1⟩ := H
  --> W : ℝ;  x : ι → ℝ;  γ : Matrix ι ι ℝ;  H : Rep W x γ;  h1 : W + 2 * 0 ⬝ᵥ x + fro (diagonal ε) γ ≤ E
  obtain ⟨h2, n, h3, -⟩ := H.bounds
  --> h2 : -1 ≤ W;  n : ℝ;  h3 : (of (bord n x γ)).PosSemidef
  simp [fro, diagonal_apply] at h1
  --> h1 : W + ∑ x, ε x * γ x x ≤ E
  rw [Finset.mul_sum]
  --> ⊢ -1 + ∑ i, 2 * min (ε i) 0 ≤ E
  refine (add_le_add h2 (sum_le_sum fun i _ => ?_)).trans h1
  --> i : ι;  x✝ : i ∈ univ  ⊢ 2 * min (ε i) 0 ≤ ε i * γ i i
  have a : 0 ≤ γ i i := h3.diag_nonneg (i := some i)
  nlinarith [le_of_abs_le (H.abs_le.2 i i), min_le_left (ε i) 0, min_le_right (ε i) 0]

theorem Ach.free (H : Ach (0 : κ → ℝ) 0 E) (ε : ι → ℝ) :
    Ach 0 (diagonal ε) (E + 2 * ∑ i, min (ε i) 0) := by
  convert Ach.dilate (v := 0) (h := diagonal ε) (E := E) (0 : Matrix ι κ ℝ) (by simpa using H)
    (P := diagonal fun i => if ε i ≤ 0 then 0 else 1)
    (Q := diagonal fun i => if ε i ≤ 0 then 1 else 0)
    (.diagonal fun i => by dsimp; positivity) (.diagonal fun i => by dsimp; /-> i : ι  ⊢ 0 ≤ if ε i ≤ 0 then 1 else 0 -/ positivity)
    (by simp [ite_add_ite]) using 3
  --> ⊢ ∑ i, min (ε i) 0 = (diagonal ε * (diagonal fun i => if ε i ≤ 0 then 1 else 0)ᵀ).trace
  simp [min_def]

/-- `Ach` for a particle-hole symmetric bath, with the energy measured from its Fermi sea. -/
def HAch (v : ι → ℝ) (h : Matrix ι ι ℝ) (E : ℝ) : Prop :=
  Ach (Sum.elim v v) (fromBlocks h 0 0 (-h)) (E - 2 * h.trace)

theorem HAch.le {E'} (H : HAch v h E) (hE : E ≤ E') : HAch v h E' := Ach.le H (by linarith)

theorem HAch.contract (T : Matrix ι κ ℝ) (H : HAch (v ᵥ* T) (Tᵀ * h * T) E)
    (hT : (1 - T * Tᵀ).PosSemidef) : HAch v h E := by
  have tr (A B C D : Matrix ι ι ℝ) : (fromBlocks A B C D).trace = A.trace + D.trace := by
    simp [trace]
  have pos (A B : Matrix ι ι ℝ) := hT.mul_mul_conjTranspose_same (fromRows A B)
  --> pos : ∀ (A B : Matrix ι ι ℝ), (A.fromRows B * (1 - T * Tᵀ) * (A.fromRows B)ᴴ).PosSemidef
  simp only [conjTranspose_eq_transpose_of_trivial, transpose_fromRows, fromRows_mul _ _ (1 - T * Tᵀ),
    fromRows_mul_fromCols] at pos
  --> pos : ∀ (A B : Matrix ι ι ℝ), (fromBlocks (A * (1 - T * Tᵀ) * Aᵀ) (A * (1 - T * Tᵀ) * Bᵀ) (B * (1 - T * Tᵀ) * Aᵀ) (B * (1 - T * Tᵀ) * Bᵀ)).PosSemidef
  refine (Ach.dilate (fromBlocks T 0 0 T) (E := E - 2 * (Tᵀ * h * T).trace)
    (P := fromBlocks (1 - T * Tᵀ) 0 0 0) (Q := fromBlocks 0 0 0 (1 - T * Tᵀ)) ?_ ?_ ?_ ?_).le ?_
  --> ⊢ Ach ((v ⊕ᵥ v) ᵥ* fromBlocks T 0 0 T) ((fromBlocks T 0 0 T)ᵀ * fromBlocks h 0 0 (-h) * fromBlocks T 0 0 T) (E - 2 * (Tᵀ * h * T).trace)
  · simpa [fromBlocks_transpose, fromBlocks_multiply, vecMul_fromBlocks, HAch] using H
  --> ⊢ (fromBlocks (1 - T * Tᵀ) 0 0 0).PosSemidef
  · simpa using pos 1 0
  --> ⊢ (fromBlocks 0 0 0 (1 - T * Tᵀ)).PosSemidef
  · simpa using pos 0 1
  --> ⊢ fromBlocks T 0 0 T * (fromBlocks T 0 0 T)ᵀ + fromBlocks (1 - T * Tᵀ) 0 0 0 + fromBlocks 0 0 0 (1 - T * Tᵀ) = 1
  · simp [fromBlocks_transpose, fromBlocks_multiply, fromBlocks_add]
  --> ⊢ E - 2 * (Tᵀ * h * T).trace + 2 * (fromBlocks h 0 0 (-h) * (fromBlocks 0 0 0 (1 - T * Tᵀ))ᵀ).trace ≤ E - 2 * h.trace
  · simp [fromBlocks_transpose, fromBlocks_multiply, tr, Matrix.mul_sub, Matrix.mul_assoc,
      trace_mul_comm Tᵀ]
    --> ⊢ E - 2 * (h * (T * Tᵀ)).trace + 2 * ((h * (T * Tᵀ)).trace - h.trace) ≤ E - 2 * h.trace
    linarith

theorem HAch.mono (H : HAch v h E) (v' : ι → ℝ) (h' : Matrix ι ι ℝ) (c : ℝ)
    (hc : ∀ t y, 0 ≤ c * t ^ 2 + 2 * t * ((v - v') ⬝ᵥ y) + y ⬝ᵥ (h - h') *ᵥ y) :
    HAch v' h' (E + 2 * c) := by
  obtain ⟨W, x, γ, H, h1⟩ := H
  --> W : ℝ;  x : ι ⊕ ι → ℝ;  γ : Matrix (ι ⊕ ι) (ι ⊕ ι) ℝ;  H : Rep W x γ
  --> h1 : W + 2 * (v ⊕ᵥ v) ⬝ᵥ x + fro (fromBlocks h 0 0 (-h)) γ ≤ E - 2 * h.trace
  obtain ⟨-, n, h2, h3⟩ := H.bounds
  --> n : ℝ;  h2 : (of (bord n x γ)).PosSemidef;  h3 : (of (bord (2 - n) (-x) (2 • 1 - γ))).PosSemidef
  have a := bord_pos h2 Sum.inl hc
  --> a : 0 ≤ c * n + 2 * ∑ k, (v - v') k * x (Sum.inl k) + ∑ k, ∑ l, (h - h') k l * γ (Sum.inl k) (Sum.inl l)
  have b := bord_pos h3 Sum.inr (c := c) (r := v' - v) (R := h - h') fun t y =>
    (hc (-t) y).trans_eq (by simp; /-> t : ℝ;  y : ι → ℝ  ⊢ -(2 * t * (v ⬝ᵥ y - v' ⬝ᵥ y)) = 2 * t * (v' ⬝ᵥ y - v ⬝ᵥ y) -/ ring)
  --> b : 0 ≤ c * (2 - n) + 2 * ∑ k, (v' - v) k * (-x) (Sum.inr k) + ∑ k, ∑ l, (h - h') k l * (2 • 1 - γ) (Sum.inr k) (Sum.inr l)
  refine ⟨W, x, γ, H, ?_⟩
  --> ⊢ W + 2 * (v' ⊕ᵥ v') ⬝ᵥ x + fro (fromBlocks h' 0 0 (-h')) γ ≤ E + 2 * c - 2 * h'.trace
  simp [fro, dotProduct, trace, sub_mul, mul_sub, one_apply, ← Finset.sum_mul] at a b h1 ⊢
  --> a : 0 ≤ c * n + (2 * ∑ x_1, v x_1 * x (Sum.inl x_1) - 2 * ∑ x_1, v' x_1 * x (Sum.inl x_1)) + (∑ x, ∑ x_1, h x x_1 * γ (Sum.inl x) (Sum.inl x_1) - ∑ x, ∑ x_1, h' x x_1 * γ (Sum.inl x) (Sum.inl x_1))
  --> b : 0 ≤ c * 2 - c * n + (2 * ∑ x_1, v x_1 * x (Sum.inr x_1) - 2 * ∑ x_1, v' x_1 * x (Sum.inr x_1)) + ((∑ i, h i i) * 2 - (∑ i, h' i i) * 2 - (∑ x, ∑ x_1, h x x_1 * γ (Sum.inr x) (Sum.inr x_1) - ∑ x, ∑ x_1, h' x x_1 * γ (Sum.inr x) (Sum.inr x_1)))
  --> h1 : W + 2 * (∑ a₁, v a₁ * x (Sum.inl a₁) + ∑ a₂, v a₂ * x (Sum.inr a₂)) + (∑ a₁, ∑ a₁_1, h a₁ a₁_1 * γ (Sum.inl a₁) (Sum.inl a₁_1) + -∑ x, ∑ x_1, h x x_1 * γ (Sum.inr x) (Sum.inr x_1)) ≤ E - 2 * ∑ i, h i i
  --> ⊢ W + 2 * (∑ a₁, v' a₁ * x (Sum.inl a₁) + ∑ a₂, v' a₂ * x (Sum.inr a₂)) + (∑ a₁, ∑ a₁_1, h' a₁ a₁_1 * γ (Sum.inl a₁) (Sum.inl a₁_1) + -∑ x, ∑ x_1, h' x x_1 * γ (Sum.inr x) (Sum.inr x_1)) ≤ E + 2 * c - 2 * ∑ i, h' i i
  linarith

theorem HAch.perturb (H : HAch v h E) (v' : ι → ℝ) :
    HAch v' h (E + 4 * √(2 * ∑ i, (v' i - v i) ^ 2)) :=
  (Ach.perturb H _ _).le (by simp [two_mul]; /-> ⊢ E - (h.trace + h.trace) + 4 * √(∑ a₁, (v' a₁ - v a₁) ^ 2 + ∑ a₁, (v' a₁ - v a₁) ^ 2) ≤ E + 4 * √(∑ a₁, (v' a₁ - v a₁) ^ 2 + ∑ a₁, (v' a₁ - v a₁) ^ 2) - (h.trace + h.trace) -/ linarith)

/-! The same in terms of states, on sites `0, …, n`. -/

variable {V : Type} [AddCommGroup V] [Module ℝ V] [Hil V] {op : ℕ → Bool → Fin 2 → V →ₗ[ℝ] V}

def unit (n i j : ℕ) : ℝ := if i = j ∧ i ≤ n then 1 else 0

def En (op : ℕ → Bool → Fin 2 → V →ₗ[ℝ] V) (n : ℕ) (h : ℕ → ℕ → ℝ) (ψ : V) : ℝ :=
  3 * docc (op 0) ψ + ∑ i ∈ range (n + 1), ∑ j ∈ range (n + 1), h i j * corr op ψ i j

def NAch (n : ℕ) (v : ℕ → ℝ) (h : ℕ → ℕ → ℝ) (E : ℝ) : Prop :=
  Ach (fun i : Fin n => v i) (of fun i j => h i j) E

def SAch (n : ℕ) (h : ℕ → ℕ → ℝ) (E : ℝ) : Prop :=
  NAch n (fun i => h 0 (i + 1)) (fun i j => h (i + 1) (j + 1)) E

variable {n : ℕ} {h : ℕ → ℕ → ℝ}

theorem En_eq (h0 : h 0 0 = -1) (hs : ∀ i, h i 0 = h 0 i) (ψ : V) :
    En op n h ψ = 3 * docc (op 0) ψ - corr op ψ 0 0 +
      2 * (∑ i : Fin n, h 0 (i + 1) * corr op ψ 0 (i + 1)) +
      ∑ i : Fin n, ∑ j : Fin n, h (i + 1) (j + 1) * corr op ψ (i + 1) (j + 1) := by
  simp only [En, sum_range_succ', sum_add_distrib, h0, hs (_ + 1), corr_comm ψ (_ + 1) 0]
  --> ⊢ 3 * docc (op 0) ψ + (∑ k ∈ range n, ∑ k_1 ∈ range n, h (k + 1) (k_1 + 1) * corr op ψ (k + 1) (k_1 + 1) + ∑ k ∈ range n, h 0 (k + 1) * corr op ψ 0 (k + 1) + (∑ k ∈ range n, h 0 (k + 1) * corr op ψ 0 (k + 1) + -1 * corr op ψ 0 0)) = …
  simp only [sum_range]
  --> ⊢ 3 * docc (op 0) ψ + (∑ i, ∑ i_1, h (↑i + 1) (↑i_1 + 1) * corr op ψ (↑i + 1) (↑i_1 + 1) + … + (∑ i, h 0 (↑i + 1) * corr op ψ 0 (↑i + 1) + -1 * corr op ψ 0 0)) = 3 * docc (op 0) ψ - corr op ψ 0 0 + 2 * ∑ i, h 0 (↑i + 1) * corr op ψ 0 (↑i + 1) + ∑ i, ∑ i_1, h (↑i + 1) (↑i_1 + 1) * corr op ψ (↑i + 1) (↑i_1 + 1)
  ring

theorem normalise (F : Fermi (unit n) op) {ψ : V} (H : En op n h ψ < E * ⟪ψ, ψ⟫) :
    ∃ φ : V, ⟪φ, φ⟫ = 1 ∧ En op n h φ < E := by
  rcases (ip_nonneg ψ).eq_or_lt with h0 | h0
  --> h0 : 0 = ⟪ψ, ψ⟫
  · simp [En, docc, corr, F.adj, ip_null h0.symm] at H
  --> h0 : 0 < ⟪ψ, ψ⟫
  obtain ⟨k, hk⟩ : ∃ k, k * k = ⟪ψ, ψ⟫⁻¹ := ⟨_, Real.mul_self_sqrt (by positivity)⟩
  have : En op n h (k • ψ) = k * k * En op n h ψ := by
    simp [En, docc, corr, mul_add, Finset.mul_sum, mul_assoc, mul_left_comm]
  refine ⟨k • ψ, by simp [← mul_assoc, hk, h0.ne'], ?_⟩
  --> ⊢ En op n h (k • ψ) < E
  rwa [this, hk, inv_mul_lt_iff₀' h0]

theorem sach_of_state (F : Fermi (unit n) op) (h0 : h 0 0 = -1) (hs : ∀ i, h i 0 = h 0 i) {ψ : V}
    (h1 : ⟪ψ, ψ⟫ = 1) : SAch n h (En op n h ψ) := by
  refine ⟨_, fun i => corr op ψ 0 (i + 1), of fun i j => corr op ψ (i + 1) (j + 1),
    ⟨corr op ψ 0 0, docc (op 0) ψ, rfl, ?_⟩, (En_eq h0 hs ψ).ge⟩
  --> ⊢ Rep0 (fun i j => if i = j then 1 else 0) none (docc (op 0) ψ) (bord (corr op ψ 0 0) (fun i => corr op ψ 0 (↑i + 1)) (of fun i j => corr op ψ (↑i + 1) (↑j + 1)))
  refine Rep0.comap (fun i : Option (Fin n) => i.elim 0 fun i => i.1 + 1)
    ⟨V, _, _, _, op, ψ, F, h1, rfl, rfl⟩ ?_ ?_
  --> ⊢ ∀ (k l : Option (Fin n)), (if k = l then 1 else 0) = unit n (k.elim 0 fun i => ↑i + 1) (l.elim 0 fun i => ↑i + 1)
  · rintro (_ | k) (_ | l) <;> simp [unit, Fin.ext_iff]
  --> ⊢ ∀ (k l : Option (Fin n)), bord (corr op ψ 0 0) (fun i => corr op ψ 0 (↑i + 1)) … k l = corr op ψ (k.elim 0 fun i => ↑i + 1) (l.elim 0 fun i => ↑i + 1)
  · rintro (_ | k) (_ | l) <;> simp [corr_comm]

theorem state_of_sach (h0 : h 0 0 = -1) (hs : ∀ i, h i 0 = h 0 i) (H : SAch n h E) :
    ∃ (V : Type) (_ : AddCommGroup V) (_ : Module ℝ V) (_ : Hil V)
      (op : ℕ → Bool → Fin 2 → V →ₗ[ℝ] V) (ψ : V),
      Fermi (unit n) op ∧ ⟪ψ, ψ⟫ = 1 ∧ En op n h ψ ≤ E := by
  obtain ⟨W, x, γ, ⟨m, D, rfl, H⟩, h1⟩ := H
  --> x : Fin n → ℝ;  γ : Matrix (Fin n) (Fin n) ℝ;  m D : ℝ
  --> H : Rep0 (fun i j => if i = j then 1 else 0) none D (bord m x γ)
  --> h1 : 3 * D - m + 2 * (fun i => (fun i => h 0 (i + 1)) ↑i) ⬝ᵥ x + fro (of fun i j => (fun i j => h (i + 1) (j + 1)) ↑i ↑j) γ ≤ E
  obtain ⟨f, f0, f1⟩ : ∃ f : Option (Fin n) → ℕ, f none = 0 ∧ ∀ i, f (some i) = i + 1 :=
    ⟨fun i => i.elim 0 fun i => i.1 + 1, rfl, fun _ => rfl⟩
  have inj (i j) : f i = f j ↔ i = j := by cases i <;> cases j <;> simp [f0, f1, Fin.ext_iff]
  obtain ⟨V, _, _, _, op, ψ, F, h2, rfl, h3⟩ := H.map (fun k i => if f i = k then 1 else 0) 0
    (by simp [← f0, inj])
  --> V : Type;  w✝² : AddCommGroup V;  w✝¹ : Module ℝ V;  w✝ : Hil V;  op : ℕ → Bool → Fin 2 → V →ₗ[ℝ] V
  --> ψ : V
  --> F : Fermi (fun k l => ∑ i, ∑ j, ((if f i = k then 1 else 0) * if i = j then 1 else 0) * if f j = l then 1 else 0) op
  --> h2 : ⟪ψ, ψ⟫ = 1
  --> h3 : corr op ψ = fun k l => ∑ i, ∑ j, (if f i = k then 1 else 0) * bord m x γ i j * if f j = l then 1 else 0
  --> H : Rep0 (fun i j => if i = j then 1 else 0) none (docc (op 0) ψ) (bord m x γ)
  --> h1 : 3 * docc (op 0) ψ - m + … + … ≤ E
  have h4 (i j) : corr op ψ (f i) (f j) = bord m x γ i j := by
    simp [h3, inj, -bord, -Fintype.sum_option]
  refine ⟨V, _, _, _, op, ψ, F.comap id fun k l => ?_, h2, ?_⟩
  --> k l : ℕ
  --> ⊢ unit n k l = ∑ i, ∑ j, ((if f i = id k then 1 else 0) * if i = j then 1 else 0) * if f j = id l then 1 else 0
  · by_cases hk : k ≤ n
    --> hk : k ≤ n
    · obtain ⟨i, rfl⟩ : ∃ i, f i = k := by
        cases k
        --> hk : 0 ≤ n  ⊢ ∃ i, f i = 0
        exacts [⟨_, f0⟩, ⟨_, f1 ⟨_, hk⟩⟩]
      --> ⊢ unit n (f i) l = ∑ i_1, ∑ j, ((if f i_1 = id (f i) then 1 else 0) * if i_1 = j then 1 else 0) * if f j = id l then 1 else 0
      rw [sum_eq_single_of_mem i (mem_univ _) (by simp +contextual [inj]),
        sum_eq_single_of_mem i (mem_univ _) (fun j _ hj => by simp [hj.symm])]
      --> ⊢ unit n (f i) l = ((if f i = id (f i) then 1 else 0) * if i = i then 1 else 0) * if f i = id l then 1 else 0
      simp [unit, hk]
    --> hk : ¬k ≤ n
    · have : ∀ i, f i ≠ k := by rintro (_ | i) <;> simp [f0, f1] <;> omega
      simp [unit, hk, this]
  --> ⊢ En op n h ψ ≤ E
  · have a := h4 none none
    --> a : corr op ψ (f none) (f none) = bord m x γ none none
    have b (i) := h4 none (some i)
    --> b : ∀ (i : Fin n), corr op ψ (f none) (f (some i)) = bord m x γ none (some i)
    have c (i j) := h4 (some i) (some j)
    --> c : ∀ (i j : Fin n), corr op ψ (f (some i)) (f (some j)) = bord m x γ (some i) (some j)
    simp only [f0, f1, bord] at a b c
    --> a : corr op ψ 0 0 = m;  b : ∀ (i : Fin n), corr op ψ 0 (↑i + 1) = x i
    --> c : ∀ (i j : Fin n), corr op ψ (↑i + 1) (↑j + 1) = γ i j
    simp only [En_eq h0 hs, a, b, c]
    --> ⊢ 3 * docc (op 0) ψ - m + 2 * ∑ x_1, h 0 (↑x_1 + 1) * x x_1 + ∑ x, ∑ x_1, h (↑x + 1) (↑x_1 + 1) * γ x x_1 ≤ E
    exact h1

theorem NAch.rotate {m : ℕ} {v v' : ℕ → ℝ} {h' T : ℕ → ℕ → ℝ} (H : NAch n v h E)
    (hT : Pos (range m) fun i j => (if i = j then 1 else 0) - ∑ k ∈ range n, T i k * T j k) :
    NAch m v' h' (E + (4 * √(∑ k ∈ range n, (∑ i ∈ range m, T i k * v' i - v k) ^ 2) +
      2 * ∑ k ∈ range n, ∑ l ∈ range n,
        |∑ j ∈ range m, (∑ i ∈ range m, T i k * h' i j) * T j l - h k l|)) := by
  refine Ach.contract (of fun (i : Fin m) (k : Fin n) => T i k) ((Ach.perturb H _ _).le ?_)
    (psd_iff.2 ⟨by simp, fun x => ?_⟩)
  --> ⊢ E + (4 * √(∑ i, (((fun i => v' ↑i) ᵥ* of fun i k => T ↑i ↑k) i - v ↑i) ^ 2) + 2 * ∑ i, ∑ j, |(((of fun i k => T ↑i ↑k)ᵀ * of fun i j => h' ↑i ↑j) * of fun i k => T ↑i ↑k) i j - of (fun i j => h ↑i ↑j) i j|) ≤ E + …
  · simp [sum_range, mul_apply, vecMul, dotProduct, mul_comm (v' _)]
  --> x : Fin m → ℝ  ⊢ 0 ≤ x ⬝ᵥ (1 - (of fun i k => T ↑i ↑k) * (of fun i k => T ↑i ↑k)ᵀ) *ᵥ x
  · simpa [quad_eq, one_apply, mul_apply, sum_range, Fin.ext_iff] using hT.fin x

theorem Ach.reindex {h : Matrix ι ι ℝ} (e : κ ≃ ι) {v' : κ → ℝ} {h' : Matrix κ κ ℝ}
    (hv : ∀ k, v' k = v (e k)) (hh : ∀ k l, h' k l = h (e k) (e l)) (H : Ach v h E) :
    Ach v' h' E := by
  obtain ⟨W, x, γ, ⟨m, D, hW, H⟩, h1⟩ := H
  --> W : ℝ;  x : ι → ℝ;  γ : Matrix ι ι ℝ;  h1 : W + 2 * v ⬝ᵥ x + fro h γ ≤ E;  m D : ℝ
  --> hW : W = 3 * D - m;  H : Rep0 (fun i j => if i = j then 1 else 0) none D (bord m x γ)
  refine ⟨W, x ∘ e, γ.submatrix e e, ⟨m, D, hW, H.comap (Option.map e) (o := none) ?_ ?_⟩, ?_⟩
  --> ⊢ ∀ (k l : Option κ), (if k = l then 1 else 0) = if Option.map (⇑e) k = Option.map (⇑e) l then 1 else 0
  · rintro (_ | k) (_ | l) <;> simp
  --> ⊢ ∀ (k l : Option κ), bord m (x ∘ ⇑e) (γ.submatrix ⇑e ⇑e) k l = bord m x γ (Option.map (⇑e) k) (Option.map (⇑e) l)
  · rintro (_ | k) (_ | l) <;> simp
  --> ⊢ W + 2 * v' ⬝ᵥ x ∘ ⇑e + fro h' (γ.submatrix ⇑e ⇑e) ≤ E
  · simpa [fro, dotProduct, hv, hh, ← e.sum_comp] using h1

theorem nach_star {v ε : ℕ → ℝ} :
    NAch (n + n) (fun k => v (if k < n then k else k - n))
      (fun k l => if k = l then if k < n then ε k else -ε (k - n) else 0)
      (E - 2 * ∑ k ∈ range n, ε k) ↔ HAch (fun k : Fin n => v k) (diagonal fun k => ε k) E := by
  have key {v : Fin (n + n) → ℝ} {h v' h' E} (hv : ∀ k, v' k = v (finSumFinEquiv k))
      (hh : ∀ k l, h' k l = h (finSumFinEquiv k) (finSumFinEquiv l)) : Ach v h E ↔ Ach v' h' E :=
    ⟨Ach.reindex _ hv hh, Ach.reindex finSumFinEquiv.symm (by simp [hv]) (by simp [hh])⟩
  rw [HAch, trace_diagonal, sum_range]
  --> ⊢ NAch (n + n) … … (E - 2 * ∑ i, ε ↑i) ↔ Ach ((fun k => v ↑k) ⊕ᵥ fun k => v ↑k) (fromBlocks (diagonal fun k => ε ↑k) 0 0 (-diagonal fun k => ε ↑k)) (E - 2 * ∑ i, ε ↑i)
  refine key ?_ ?_
  --> ⊢ ∀ (k : Fin n ⊕ Fin n), ((fun k => v ↑k) ⊕ᵥ fun k => v ↑k) k = … ↑(finSumFinEquiv k)
  · rintro (k | k) <;> simp
  --> ⊢ ∀ (k l : Fin n ⊕ Fin n), fromBlocks (diagonal fun k => ε ↑k) 0 0 (-diagonal fun k => ε ↑k) k l = of (fun i j => … ↑i ↑j) (finSumFinEquiv k) (finSumFinEquiv l)
  · rintro (k | k) (l | l) <;> simp [diagonal_apply, Fin.ext_iff] <;> omega

end AIM

end

section -- A.Fock



/-! The Fock space of the problem is a representation, and every other one embeds in copies of it. -/

namespace AIM
open Finset Problem

theorem rank_inj {a b : Mode} (h : rank a = rank b) : a = b := by
  unfold rank at h
  --> h : 2 * a.1 + ↑a.2 = 2 * b.1 + ↑b.2
  ext <;> omega

def sgn (a : Mode) (S : Finset Mode) : ℝ := (-1) ^ (S.filter fun b => rank b < rank a).card

def toggle (a : Mode) (S : Finset Mode) : Finset Mode := if a ∈ S then S.erase a else insert a S

theorem mem_toggle (a b S) : b ∈ toggle a S ↔ if b = a then b ∉ S else b ∈ S := by
  grind [toggle]

theorem toggle_toggle (a S) : toggle a (toggle a S) = S := by
  ext; /-> ⊢ a✝ ∈ toggle a (toggle a S) ↔ a✝ ∈ S -/ grind [mem_toggle]

theorem toggle_comm (a b S) : toggle a (toggle b S) = toggle b (toggle a S) := by
  ext; /-> ⊢ a✝ ∈ toggle a (toggle b S) ↔ a✝ ∈ toggle b (toggle a S) -/ grind [mem_toggle]

theorem sgn_sq (a S) : sgn a S * sgn a S = 1 := by simp [sgn, ← mul_pow]

theorem sgn_insert (a) {b S} (h : b ∉ S) :
    sgn a (insert b S) = if rank b < rank a then -sgn a S else sgn a S := by
  split_ifs <;> simp [sgn, filter_insert, pow_succ, *]

theorem sgn_toggle (a b S) : sgn a (toggle b S) = if rank b < rank a then -sgn a S else sgn a S := by
  by_cases h : b ∈ S
  --> h : b ∈ S
  · have := sgn_insert a (notMem_erase b S)
    --> this : sgn a (insert b (S.erase b)) = if rank b < rank a then -sgn a (S.erase b) else sgn a (S.erase b)
    rw [insert_erase h] at this
    --> this : sgn a S = if rank b < rank a then -sgn a (S.erase b) else sgn a (S.erase b)
    rw [toggle, if_pos h, this]
    --> ⊢ sgn a (S.erase b) = if rank b < rank a then -if rank b < rank a then -sgn a (S.erase b) else sgn a (S.erase b) else if rank b < rank a then -sgn a (S.erase b) else sgn a (S.erase b)
    split_ifs <;> simp
  --> h : b ∉ S
  · rw [toggle, if_neg h, sgn_insert a h]

def fop (L i : ℕ) (b : Bool) (σ : Fin 2) : State →ₗ[ℝ] State :=
  LinearMap.pi fun S =>
    (if i ≤ L ∧ ((i, σ) ∈ S ↔ b) then sgn (i, σ) S else 0) • .proj (toggle (i, σ) S)

theorem fop_apply (L i b σ ψ S) : fop L i b σ ψ S =
    (if i ≤ L ∧ ((i, σ) ∈ S ↔ b) then sgn (i, σ) S else 0) * ψ (toggle (i, σ) S) := rfl

theorem fop_eq {L i : ℕ} (h : i ≤ L) (σ ψ) : fop L i false σ ψ = c (i, σ) ψ := by
  ext S
  --> S : Finset Mode  ⊢ (fop L i false σ) ψ S = c (i, σ) ψ S
  by_cases h1 : (i, σ) ∈ S <;> simp [fop_apply, c, toggle, sgn, *]

@[reducible] def fockHil (L : ℕ) : Hil State where
  ip := dot L
  comm := by simp [dot, mul_comm]
  add := by simp [dot, add_mul, sum_add_distrib]
  smul := by simp [dot, mul_sum, mul_assoc]
  nonneg x := sum_nonneg fun _ _ => mul_self_nonneg _

theorem mem_modes {L : ℕ} {a : Mode} : a ∈ modes L ↔ a.1 ≤ L := by simp [modes]

theorem fock_fermi (L : ℕ) : @Fermi State _ _ (fockHil L) ℕ (unit L) (fop L) := by
  let := fockHil L
  refine ⟨fun i b σ v w => ?_, fun i j b b' σ τ v => ?_⟩
  --> i : ℕ;  b : Bool;  σ : Fin 2;  v w : State  ⊢ ⟪(fop L i b σ) v, w⟫ = ⟪v, (fop L i (!b) σ) w⟫
  · change dot L _ _ = dot L _ _
    --> ⊢ dot L ((fop L i b σ) v) w = dot L v ((fop L i (!b) σ) w)
    by_cases h : i ≤ L
    --> h : i ≤ L
    · have : ∀ S ∈ (modes L).powerset, toggle (i, σ) S ∈ (modes L).powerset := by
        simp only [mem_powerset, subset_iff, mem_toggle, mem_modes]
        --> ⊢ ∀ (S : Finset Mode), (∀ ⦃x : Mode⦄, x ∈ S → x.1 ≤ L) → ∀ ⦃x : Mode⦄, (if x = (i, σ) then x ∉ S else x ∈ S) → x.1 ≤ L
        grind
      refine sum_nbij' _ _ this this (by simp [toggle_toggle]) (by simp [toggle_toggle]) fun S _ => ?_
      --> S : Finset Mode;  x✝ : S ∈ (modes L).powerset
      --> ⊢ (fop L i b σ) v S * w S = v (toggle (i, σ) S) * (fop L i (!b) σ) w (toggle (i, σ) S)
      by_cases h1 : (i, σ) ∈ S <;> cases b <;>
        simp [fop_apply, h, h1, mem_toggle, toggle_toggle, sgn_toggle] <;> ring
    --> h : ¬i ≤ L
    · simp [dot, fop_apply, h]
  --> i j : ℕ;  b b' : Bool;  σ τ : Fin 2;  v : State
  --> ⊢ (fop L i b σ) ((fop L j b' τ) v) = (if b ≠ b' ∧ σ = τ then unit L i j else 0) • v - (fop L j b' τ) ((fop L i b σ) v)
  · ext S
    --> S : Finset Mode  ⊢ (fop L i b σ) ((fop L j b' τ) v) S = (… - (fop L j b' τ) ((fop L i b σ) v)) S
    simp only [fop_apply, Pi.sub_apply, Pi.smul_apply, mem_toggle, sgn_toggle, smul_eq_mul]
    by_cases h : (i, σ) = (j, τ)
    --> h : (i, σ) = (j, τ)  ⊢ (long)
    · obtain ⟨⟩ := h
      by_cases h : i ≤ L <;> by_cases h1 : (i, σ) ∈ S <;> cases b <;> cases b' <;>
        simp [unit, h, h1, toggle_toggle, ← mul_assoc, sgn_sq]
    --> h : ¬(i, σ) = (j, τ)  ⊢ (long)
    · have h1 := mt rank_inj h
      --> h1 : ¬rank (i, σ) = rank (j, τ)  ⊢ (long)
      have h2 : (if b ≠ b' ∧ σ = τ then unit L i j else 0) = 0 := by grind [unit]
      simp only [h2, if_neg h, if_neg (Ne.symm h), toggle_comm (i, σ)]
      split_ifs <;> first | ring1 | omega

variable {V : Type} [AddCommGroup V] [Module ℝ V] [Hil V] {op : ℕ → Bool → Fin 2 → V →ₗ[ℝ] V} {L : ℕ}

theorem embed (F : Fermi (unit L) op) (A : Finset Mode) (hA : A ⊆ modes L) :
    ∃ Φ : Finset Mode → V →ₗ[ℝ] V, (∀ v w, ∑ S ∈ A.powerset, ⟪Φ S v, Φ S w⟫ = ⟪v, w⟫) ∧
      ∀ a ∈ A, ∀ S ⊆ A, ∀ v,
        Φ S (op a.1 false a.2 v) = (if a ∈ S then 0 else sgn a S) • Φ (insert a S) v := by
  induction A using induction_on_min_value rank with
  --> hA : ∅ ⊆ modes L
  --> ⊢ ∃ Φ, (∀ (v w : V), ∑ S ∈ ∅.powerset, ⟪(Φ S) v, (Φ S) w⟫ = ⟪v, w⟫) ∧ ∀ a ∈ ∅, ∀ S ⊆ ∅, …
  | empty => exact ⟨fun _ => .id, by simp⟩
  | insert m A hm hr ih =>
    --> m : Mode;  hm : m ∉ A;  hr : ∀ x ∈ A, rank m ≤ rank x
    --> ih : A ⊆ modes L → ∃ Φ, (∀ (v w : V), ∑ S ∈ A.powerset, ⟪(Φ S) v, (Φ S) w⟫ = ⟪v, w⟫) ∧ ∀ a ∈ A, ∀ S ⊆ A, ∀ (v : V), (Φ S) ((op a.1 false a.2) v) = (if a ∈ S then 0 else sgn a S) • (Φ (insert a S)) v
    --> hA : insert m A ⊆ modes L
    --> ⊢ ∃ Φ, (∀ (v w : V), ∑ S ∈ (insert m A).powerset, ⟪(Φ S) v, (Φ S) w⟫ = ⟪v, w⟫) ∧ ∀ a ∈ insert m A, ∀ S ⊆ insert m A, …
    rw [insert_subset_iff, mem_modes] at hA
    --> hA : m.1 ≤ L ∧ A ⊆ modes L
    obtain ⟨Φ, h1, h2⟩ := ih hA.2
    --> Φ : Finset Mode → V →ₗ[ℝ] V;  h1 : ∀ (v w : V), ∑ S ∈ A.powerset, ⟪(Φ S) v, (Φ S) w⟫ = ⟪v, w⟫
    --> h2 : ∀ a ∈ A, ∀ S ⊆ A, ∀ (v : V), (Φ S) ((op a.1 false a.2) v) = (if a ∈ S then 0 else sgn a S) • (Φ (insert a S)) v
    have aa (v) : op m.1 false m.2 (op m.1 false m.2 v) = 0 := by
      have := F.car m.1 m.1 false false m.2 m.2 v
      --> this : (op m.1 false m.2) ((op m.1 false m.2) v) = (if false ≠ false ∧ m.2 = m.2 then unit L m.1 m.1 else 0) • v - (op m.1 false m.2) ((op m.1 false m.2) v)
      simp at this
      --> this : (op m.1 false m.2) ((op m.1 false m.2) v) = -(op m.1 false m.2) ((op m.1 false m.2) v)
      linear_combination (norm := module) (1 / 2 : ℝ) • this
    have ad := F.car m.1 m.1 false true m.2 m.2
    --> ad : ∀ (v : V), (op m.1 false m.2) ((op m.1 true m.2) v) = (if false ≠ true ∧ m.2 = m.2 then unit L m.1 m.1 else 0) • v - (op m.1 true m.2) ((op m.1 false m.2) v)
    simp [unit, hA.1] at ad
    --> ad : ∀ (v : V), (op m.1 false m.2) ((op m.1 true m.2) v) = v - (op m.1 true m.2) ((op m.1 false m.2) v)
    refine ⟨fun S => if m ∈ S then Φ (S.erase m) ∘ₗ op m.1 false m.2
      else Φ S ∘ₗ op m.1 false m.2 ∘ₗ op m.1 true m.2, fun v w => ?_, fun a ha S hS v => ?_⟩
    --> v w : V
    --> ⊢ ∑ S ∈ (insert m A).powerset, ⟪((fun S => if m ∈ S then Φ (S.erase m) ∘ₗ op m.1 false m.2 else Φ S ∘ₗ op m.1 false m.2 ∘ₗ op m.1 true m.2) S) v, ((fun S => if m ∈ S then Φ (S.erase m) ∘ₗ op m.1 false m.2 else Φ S ∘ₗ op m.1 false m.2 ∘ₗ op m.1 true m.2) S) w⟫ = ⟪v, w⟫
    · have : ∀ S ∈ A.powerset, m ∉ S := by grind
      rw [sum_powerset_insert hm]
      --> ⊢ ∑ t ∈ A.powerset, ⟪(… t) v, (… t) w⟫ + ∑ t ∈ A.powerset, ⟪((fun S => if m ∈ S then Φ (S.erase m) ∘ₗ op m.1 false m.2 else Φ S ∘ₗ op m.1 false m.2 ∘ₗ op m.1 true m.2) (insert m t)) v, ((fun S => if m ∈ S then Φ (S.erase m) ∘ₗ op m.1 false m.2 else Φ S ∘ₗ op m.1 false m.2 ∘ₗ op m.1 true m.2) (insert m t)) w⟫ = ⟪v, w⟫
      simp +contextual only [this, if_false, mem_insert_self, if_true, erase_insert,
        not_false_eq_true, LinearMap.comp_apply, h1]
      --> ⊢ ⟪(op m.1 false m.2) ((op m.1 true m.2) v), (op m.1 false m.2) ((op m.1 true m.2) w)⟫ + ⟪(op m.1 false m.2) v, (op m.1 false m.2) w⟫ = ⟪v, w⟫
      rw [ad v, sub_ip, F.adj _ true, Bool.not_true, aa]
      --> ⊢ ⟪v, …⟫ - ⟪(op m.1 false m.2) v, 0⟫ + … = ⟪v, w⟫
      simp [ad, F.adj]
    --> a : Mode;  ha : a ∈ insert m A;  S : Finset Mode;  hS : S ⊆ insert m A;  v : V
    --> ⊢ ((fun S => if m ∈ S then Φ (S.erase m) ∘ₗ op m.1 false m.2 else Φ S ∘ₗ op m.1 false m.2 ∘ₗ op m.1 true m.2) S) ((op a.1 false a.2) v) = (if a ∈ S then 0 else sgn a S) • ((fun S => if m ∈ S then Φ (S.erase m) ∘ₗ op m.1 false m.2 else Φ S ∘ₗ op m.1 false m.2 ∘ₗ op m.1 true m.2) (insert a S)) v
    · by_cases h : a = m
      --> h : a = m
      · subst h
        --> hm : a ∉ A;  hr : ∀ x ∈ A, rank a ≤ rank x;  hA : a.1 ≤ L ∧ A ⊆ modes L
        --> aa : ∀ (v : V), (op a.1 false a.2) ((op a.1 false a.2) v) = 0
        --> ad : ∀ (v : V), (op a.1 false a.2) ((op a.1 true a.2) v) = v - (op a.1 true a.2) ((op a.1 false a.2) v)
        --> ha : a ∈ insert a A;  hS : S ⊆ insert a A
        --> ⊢ ((fun S => if a ∈ S then Φ (S.erase a) ∘ₗ op a.1 false a.2 else Φ S ∘ₗ op a.1 false a.2 ∘ₗ op a.1 true a.2) S) ((op a.1 false a.2) v) = (if a ∈ S then 0 else sgn a S) • ((fun S => if a ∈ S then Φ (S.erase a) ∘ₗ op a.1 false a.2 else Φ S ∘ₗ op a.1 false a.2 ∘ₗ op a.1 true a.2) (insert a S)) v
        have : sgn a S = 1 := by
          rw [sgn, filter_false_of_mem (by grind)]
          --> ⊢ (-1) ^ #∅ = 1
          simp
        by_cases h : a ∈ S <;> simp [h, aa, ad, this]
      --> h : ¬a = m
      · have ha : a ∈ A := by grind
        have h3 (b v) : op m.1 b m.2 (op a.1 false a.2 v) = -op a.1 false a.2 (op m.1 b m.2 v) := by
          rw [F.car, show (if b ≠ false ∧ m.2 = a.2 then unit L m.1 a.1 else 0) = 0 by
            rw [Prod.ext_iff] at h; /-> h : ¬(a.1 = m.1 ∧ a.2 = m.2) -/ grind [unit]]
          --> ⊢ 0 • v - (op a.1 false a.2) ((op m.1 b m.2) v) = -(op a.1 false a.2) ((op m.1 b m.2) v)
          simp
        by_cases h4 : m ∈ S
        --> h4 : m ∈ S
        · have := sgn_toggle a m S
          --> this : sgn a (toggle m S) = if rank m < rank a then -sgn a S else sgn a S
          rw [toggle, if_pos h4, if_pos ((hr a ha).lt_of_ne' (mt rank_inj h))] at this
          --> this : sgn a (S.erase m) = -sgn a S
          by_cases h5 : a ∈ S <;>
            simp [h4, h3, h2 a ha _ (subset_insert_iff.1 hS), h, h5, this, erase_insert_of_ne h]
        --> h4 : m ∉ S
        · simp [h4, h3, h2 a ha _ ((subset_insert_iff_of_notMem h4).1 hS), Ne.symm h]

theorem mixture (F : Fermi (unit L) op) (ψ : V) : ∃ (n : ℕ) (x : Fin n → State),
    ⟪ψ, ψ⟫ = ∑ r, dot L (x r) (x r) ∧
      ∀ h, En op L h ψ = ∑ r, @En State _ _ (fockHil L) (fop L) L h (x r) := by
  let := fockHil L
  obtain ⟨Φ, h1, h2⟩ := embed F _ subset_rfl
  --> Φ : Finset Mode → V →ₗ[ℝ] V;  h1 : ∀ (v w : V), ∑ S ∈ (modes L).powerset, ⟪(Φ S) v, (Φ S) w⟫ = ⟪v, w⟫
  --> h2 : ∀ a ∈ modes L, ∀ S ⊆ modes L, ∀ (v : V), (Φ S) ((op a.1 false a.2) v) = (if a ∈ S then 0 else sgn a S) • (Φ (insert a S)) v
  obtain ⟨n, x, hx⟩ := gram_factor (modes L).powerset fun S => Φ S ψ
  --> n : ℕ;  x : Fin n → Finset Mode → ℝ
  --> hx : ∀ i ∈ (modes L).powerset, ∀ j ∈ (modes L).powerset, ⟪(Φ i) ψ, (Φ j) ψ⟫ = ∑ r, x r i * x r j
  let G (v : V) (f : Fin n → State) := ∀ S ∈ (modes L).powerset,
    ∃ k : ℝ, ∃ T ∈ (modes L).powerset, Φ S v = k • Φ T ψ ∧ ∀ r, f r S = k * x r T
  have g0 : G ψ x := fun S hS => ⟨1, S, hS, by simp⟩
  have g1 {v f i} (σ) (hi : i ≤ L) (g : G v f) :
      G (op i false σ v) fun r => fop L i false σ (f r) := fun S hS => by
    --> v : V;  f : Fin n → State;  i : ℕ;  σ : Fin 2;  hi : i ≤ L;  g : G v f;  S : Finset Mode
    --> hS : S ∈ (modes L).powerset
    --> ⊢ ∃ k, ∃ T ∈ (modes L).powerset, (Φ S) ((op i false σ) v) = k • (Φ T) ψ ∧ ∀ (r : Fin n), (fun r => (fop L i false σ) (f r)) r S = k * x r T
    have ha : (i, σ) ∈ modes L := mem_modes.2 hi
    rw [mem_powerset] at hS
    --> hS : S ⊆ modes L
    obtain ⟨k, T, hT, a, b⟩ := g _ (mem_powerset.2 (insert_subset ha hS))
    --> k : ℝ;  T : Finset Mode;  hT : T ∈ (modes L).powerset;  a : (Φ (insert (i, σ) S)) v = k • (Φ T) ψ
    --> b : ∀ (r : Fin n), f r (insert (i, σ) S) = k * x r T
    refine ⟨(if (i, σ) ∈ S then 0 else sgn (i, σ) S) * k, T, hT, ?_, fun r => ?_⟩
    --> ⊢ (Φ S) ((op i false σ) v) = ((if (i, σ) ∈ S then 0 else sgn (i, σ) S) * k) • (Φ T) ψ
    · rw [h2 _ ha S hS, a, smul_smul]
    --> r : Fin n
    --> ⊢ (fun r => (fop L i false σ) (f r)) r S = (if (i, σ) ∈ S then 0 else sgn (i, σ) S) * k * x r T
    · simp [fop_eq hi, c, b, sgn, mul_assoc]
  have g2 {v f w g} (a : G v f) (b : G w g) : ⟪v, w⟫ = ∑ r, ⟪f r, g r⟫ := by
    rw [← h1]
    --> ⊢ ∑ S ∈ (modes L).powerset, ⟪(Φ S) v, (Φ S) w⟫ = ∑ r, ⟪f r, g r⟫
    refine (sum_congr rfl fun S hS => ?_).trans sum_comm
    --> S : Finset Mode;  hS : S ∈ (modes L).powerset  ⊢ ⟪(Φ S) v, (Φ S) w⟫ = ∑ y, f y S * g y S
    obtain ⟨k, T, hT, a1, a2⟩ := a S hS
    --> k : ℝ;  T : Finset Mode;  hT : T ∈ (modes L).powerset;  a1 : (Φ S) v = k • (Φ T) ψ
    --> a2 : ∀ (r : Fin n), f r S = k * x r T
    obtain ⟨l, U, hU, b1, b2⟩ := b S hS
    --> l : ℝ;  U : Finset Mode;  hU : U ∈ (modes L).powerset;  b1 : (Φ S) w = l • (Φ U) ψ
    --> b2 : ∀ (r : Fin n), g r S = l * x r U
    simp only [a1, a2, b1, b2, smul_ip, ip_smul, hx T hT U hU, mul_sum]
    --> ⊢ ∑ i, l * (k * (x i T * x i U)) = ∑ x_1, k * x x_1 T * (l * x x_1 U)
    exact sum_congr rfl fun _ _ => by ring
  refine ⟨n, x, g2 g0 g0, fun h => ?_⟩
  --> h : ℕ → ℕ → ℝ
  have g3 := g1 0 L.zero_le (g1 1 L.zero_le g0)
  --> g3 : G ((op 0 false 0) ((op 0 false 1) ψ)) fun r => (fop L 0 false 0) ((fop L 0 false 1) (x r))
  simp only [En, sum_add_distrib, ← mul_sum, docc, g2 g3 g3, add_right_inj]
  --> ⊢ ∑ i ∈ range (L + 1), ∑ j ∈ range (L + 1), h i j * corr op ψ i j = ∑ x_1, ∑ i ∈ range (L + 1), ∑ j ∈ range (L + 1), h i j * corr (fop L) (x x_1) i j
  simp only [sum_comm (s := univ), ← mul_sum]
  --> ⊢ … = ∑ x_1 ∈ range (L + 1), ∑ x_2 ∈ range (L + 1), h x_1 x_2 * ∑ i, corr (fop L) (x i) x_1 x_2
  refine sum_congr rfl fun i hi => sum_congr rfl fun j hj => congrArg _ ?_
  --> i : ℕ;  hi : i ∈ range (L + 1);  j : ℕ;  hj : j ∈ range (L + 1)
  --> ⊢ corr op ψ i j = ∑ i_1, corr (fop L) (x i_1) i j
  rw [mem_range_succ_iff] at hi hj
  --> hi : i ≤ L;  hj : j ≤ L
  exact (sum_congr rfl fun σ _ => g2 (g1 σ hi g0) (g1 σ hj g0)).trans sum_comm

def wire (t : ℝ) (i j : ℕ) : ℝ :=
  (if j = 0 then if i = 0 then -1 else 0 else 0) - (if j = i + 1 then if i = 0 then t else 1 else 0)
    - if i = j + 1 then if j = 0 then t else 1 else 0

theorem wire_zero (t) : wire t 0 0 = -1 := by simp [wire]

theorem wire_comm (t i j) : wire t i j = wire t j i := by grind [wire]

theorem wire_sum (t : ℝ) (γ : ℕ → ℕ → ℝ) (L : ℕ) :
    ∑ i ∈ range (L + 1), ∑ j ∈ range (L + 1), wire t i j * γ i j =
      -γ 0 0 - ∑ i ∈ range L, (if i = 0 then t else 1) * (γ i (i + 1) + γ (i + 1) i) := by
  induction L with
  --> ⊢ ∑ i ∈ range (0 + 1), ∑ j ∈ range (0 + 1), wire t i j * γ i j = -γ 0 0 - ∑ i ∈ range 0, …
  | zero => simp [wire]
  | succ L ih =>
    --> ih : ∑ i ∈ range (L + 1), ∑ j ∈ range (L + 1), wire t i j * γ i j = -γ 0 0 - ∑ i ∈ range L, (if i = 0 then t else 1) * (γ i (i + 1) + γ (i + 1) i)
    --> ⊢ ∑ i ∈ range (L + 1 + 1), ∑ j ∈ range (L + 1 + 1), wire t i j * γ i j = -γ 0 0 - ∑ i ∈ range (L + 1), …
    have this (f : ℕ → ℝ) : ∑ i ∈ range (L + 1), wire t i (L + 1) * f i =
        -(if L = 0 then t else 1) * f L := by
      rw [sum_range_succ, sum_eq_zero] <;> grind [wire]
    simp only [sum_range_succ _ (L + 1), sum_add_distrib, ih, wire_comm t (L + 1), this]
    --> ⊢ -γ 0 0 - ∑ i ∈ range L, … + (-if L = 0 then t else 1) * γ L (L + 1) + ((-if L = 0 then t else 1) * γ (L + 1) L + wire t (L + 1) (L + 1) * γ (L + 1) (L + 1)) = -γ 0 0 - ∑ i ∈ range (L + 1), (if i = 0 then t else 1) * (γ i (i + 1) + γ (i + 1) i)
    rw [sum_range_succ, show wire t (L + 1) (L + 1) = 0 by simp [wire]]
    --> ⊢ … + (… + 0 * γ (L + 1) (L + 1)) = -γ 0 0 - (∑ x ∈ range L, (if x = 0 then t else 1) * (γ x (x + 1) + γ (x + 1) x) + (if L = 0 then t else 1) * (γ L (L + 1) + γ (L + 1) L))
    ring

theorem energy_eq (L t ψ) : energy L t ψ = @En State _ _ (fockHil L) (fop L) L (wire t) ψ := by
  let := fockHil L
  have this (x y : State) : ⟪x, y⟫ = dot L x y := rfl
  simp only [En, wire_sum, corr_comm ψ (_ + 1), energy, ← add_sub_assoc, ← sub_eq_add_neg]
  --> ⊢ 3 * dot L (c (0, 0) (c (0, 1) ψ)) (c (0, 0) (c (0, 1) ψ)) - ∑ s, dot L (c (0, s) ψ) (c (0, s) ψ) - ∑ i ∈ range L, ∑ s, (if i = 0 then t else 1) * (2 * dot L (c (i, s) ψ) (c (i + 1, s) ψ)) = 3 * docc (fop L 0) ψ - corr (fop L) ψ 0 0 - ∑ x ∈ range L, (if x = 0 then t else 1) * (corr (fop L) ψ x (x + 1) + corr (fop L) ψ x (x + 1))
  simp only [docc, corr, fop_eq L.zero_le, this, sub_right_inj]
  --> ⊢ … = ∑ x ∈ range L, (if x = 0 then t else 1) * (∑ x_1, dot L ((fop L x false x_1) ψ) ((fop L (x + 1) false x_1) ψ) + ∑ x_1, dot L ((fop L x false x_1) ψ) ((fop L (x + 1) false x_1) ψ))
  refine sum_congr rfl fun i hi => ?_
  --> i : ℕ;  hi : i ∈ range L
  --> ⊢ … = (if i = 0 then t else 1) * (∑ x, dot L ((fop L i false x) ψ) ((fop L (i + 1) false x) ψ) + ∑ x, dot L ((fop L i false x) ψ) ((fop L (i + 1) false x) ψ))
  rw [mem_range] at hi
  --> hi : i < L
  simp only [Fin.sum_univ_two, fop_eq hi, fop_eq hi.le]
  --> ⊢ (if i = 0 then t else 1) * (2 * dot L (c (i, 0) ψ) (c (i + 1, 0) ψ)) + (if i = 0 then t else 1) * (2 * dot L (c (i, 1) ψ) (c (i + 1, 1) ψ)) = (if i = 0 then t else 1) * (dot L (c (i, 0) ψ) (c (i.succ, 0) ψ) + dot L (c (i, 1) ψ) (c (i.succ, 1) ψ) + (dot L (c (i, 0) ψ) (c (i.succ, 0) ψ) + dot L (c (i, 1) ψ) (c (i.succ, 1) ψ)))
  ring

theorem sach_energy (t) {ψ} (h : dot L ψ ψ = 1) : SAch L (wire t) (energy L t ψ) := by
  let := fockHil L
  rw [energy_eq]
  --> ⊢ SAch L (wire t) (En (fop L) L (wire t) ψ)
  exact sach_of_state (fock_fermi L) (wire_zero t) (fun _ => wire_comm _ _ _) h

theorem ground_le {t E} (H : SAch L (wire t) E) : groundEnergy L t ≤ E := by
  let := fockHil L
  obtain ⟨V, _, _, _, op, ψ, F, h1, h2⟩ := state_of_sach (wire_zero t) (fun _ => wire_comm _ _ _) H
  --> V : Type;  w✝² : AddCommGroup V;  w✝¹ : Module ℝ V;  w✝ : Hil V;  op : ℕ → Bool → Fin 2 → V →ₗ[ℝ] V
  --> ψ : V;  F : Fermi (unit L) op;  h1 : ⟪ψ, ψ⟫ = 1;  h2 : En op L (wire t) ψ ≤ E
  obtain ⟨n, x, h3, h4⟩ := mixture F ψ
  --> n : ℕ;  x : Fin n → State;  h3 : ⟪ψ, ψ⟫ = ∑ r, dot L (x r) (x r)
  --> h4 : ∀ (h : ℕ → ℕ → ℝ), En op L h ψ = ∑ r, En (fop L) L h (x r)
  refine le_trans ?_ h2
  --> ⊢ groundEnergy L t ≤ En op L (wire t) ψ
  rw [← mul_one (groundEnergy L t), ← h1, h3, h4, mul_sum]
  --> ⊢ ∑ i, groundEnergy L t * dot L (x i) (x i) ≤ ∑ r, En (fop L) L (wire t) (x r)
  refine sum_le_sum fun r _ => not_lt.1 fun h => ?_
  --> r : Fin n;  x✝ : r ∈ univ;  h : En (fop L) L (wire t) (x r) < groundEnergy L t * dot L (x r) (x r)
  --> ⊢ False
  obtain ⟨φ, h5, h6⟩ := normalise (fock_fermi L) h
  --> φ : State;  h5 : ⟪φ, φ⟫ = 1;  h6 : En (fop L) L (wire t) φ < groundEnergy L t
  obtain ⟨C, hC⟩ : ∃ C, ∀ E, SAch L (wire t) E → -1 ≤ E + C := Ach.bdd _ _
  refine h6.not_ge (csInf_le ⟨-1 - C, ?_⟩ ⟨φ, h5, energy_eq _ _ _⟩)
  --> ⊢ -1 - C ∈ lowerBounds (energy L t '' {ψ | dot L ψ ψ = 1})
  rintro _ ⟨χ, h7, rfl⟩
  --> χ : State;  h7 : χ ∈ {ψ | dot L ψ ψ = 1}  ⊢ -1 - C ≤ energy L t χ
  linarith [hC _ (sach_energy t h7)]

def oneUp : State := fun S => if S = {(0, 0)} then 1 else 0

theorem dot_oneUp (L) : dot L oneUp oneUp = 1 := by simp [dot, oneUp, mem_modes]

theorem le_ground {t C} (H : ∀ E, SAch L (wire t) E → C ≤ E) : C ≤ groundEnergy L t := by
  refine le_csInf ⟨_, _, dot_oneUp L, rfl⟩ ?_
  --> ⊢ ∀ b ∈ energy L t '' {ψ | dot L ψ ψ = 1}, C ≤ b
  rintro _ ⟨χ, h, rfl⟩
  --> χ : State;  h : χ ∈ {ψ | dot L ψ ψ = 1}  ⊢ C ≤ energy L t χ
  exact H _ (sach_energy t h)

theorem ach_atom : Ach (0 : Fin 0 → ℝ) 0 (-1) := by
  refine (Ach.reindex (.refl _) (by simp) (by simp) (sach_energy 0 (dot_oneUp 0))).le ?_
  --> ⊢ energy 0 0 oneUp ≤ -1
  have h1 : c (0, 1) oneUp = 0 := by
    ext S
    --> S : Finset Mode  ⊢ c (0, 1) oneUp S = 0 S
    have : insert (0, 1) S ≠ {(0, 0)} := fun h => by simpa using Finset.ext_iff.1 h (0, 1)
    simp [c, oneUp, this]
  have h2 : c (0, 0) oneUp ∅ * c (0, 0) oneUp ∅ ≤ dot 0 (c (0, 0) oneUp) (c (0, 0) oneUp) :=
    single_le_sum (fun S _ => mul_self_nonneg (c (0, 0) oneUp S)) (empty_mem_powerset _)
  rw [show c (0, 0) oneUp ∅ = 1 by simp [c, oneUp]] at h2
  --> h2 : 1 * 1 ≤ dot 0 (c (0, 0) oneUp) (c (0, 0) oneUp)
  simpa [energy, h1, show c (0, 0) 0 = 0 by ext; simp [c], dot] using h2

theorem fock_vacuum (L : ℕ) : ∃ ψ, dot L ψ ψ = 1 ∧ ∀ i σ, fop L i false σ ψ = 0 := by
  refine ⟨fun S => if S = ∅ then 1 else 0, by simp [dot], fun i σ => ?_⟩
  --> i : ℕ;  σ : Fin 2  ⊢ ((fop L i false σ) fun S => if S = ∅ then 1 else 0) = 0
  ext S
  --> S : Finset Mode  ⊢ (fop L i false σ) (fun S => if S = ∅ then 1 else 0) S = 0 S
  by_cases h : (i, σ) ∈ S <;> simp [fop_apply, toggle, h]

end AIM

end

section -- A.Wire


/-! The sine transform turns the wire into a particle-hole symmetric star. -/

namespace AIM
open Finset Matrix Real
noncomputable section

variable {ι κ : Type} [Fintype ι] [DecidableEq ι] [Fintype κ] [DecidableEq κ] {v ε : ι → ℝ}
  {E t : ℝ} {L : ℕ}

theorem ach_orth {h h' T : Matrix ι ι ℝ} (h1 : Tᵀ = T) (h2 : T * T = 1) (h3 : h * T = T * h') :
    Ach v h E ↔ Ach (v ᵥ* T) h' E := by
  refine ⟨fun H => Ach.contract T ?_ ?_, fun H => Ach.contract T ?_ ?_⟩
  --> H : Ach v h E  ⊢ Ach (v ᵥ* T ᵥ* T) (Tᵀ * h' * T) E
  · simpa [h1, ← h3, mul_assoc, h2] using H
  --> H : Ach v h E  ⊢ (1 - T * Tᵀ).PosSemidef
  · simp [h1, h2, PosSemidef.zero]
  --> H : Ach (v ᵥ* T) h' E  ⊢ Ach (v ᵥ* T) (Tᵀ * h * T) E
  · rwa [h1, mul_assoc, h3, ← mul_assoc, h2, one_mul]
  --> H : Ach (v ᵥ* T) h' E  ⊢ (1 - T * Tᵀ).PosSemidef
  · simp [h1, h2, PosSemidef.zero]

theorem Ach.of_sub {f : κ → ι} (hf : f.Injective) (H : Ach (v ∘ f) (diagonal (ε ∘ f)) E) :
    Ach v (diagonal ε) E := by
  obtain ⟨T, hT⟩ : ∃ T : Matrix ι κ ℝ, ∀ i k, T i k = if i = f k then 1 else 0 :=
    ⟨_, fun _ _ => rfl⟩
  have h1 : Tᵀ * T = 1 := by ext k l; /-> k l : κ  ⊢ (Tᵀ * T) k l = 1 k l -/ simp [mul_apply, hT, hf.eq_iff, one_apply, eq_comm (a := l)]
  refine Ach.contract T (H.reindex (.refl _) (by simp [vecMul, dotProduct, hT]) fun k l => ?_) ?_
  --> k l : κ  ⊢ (Tᵀ * diagonal ε * T) k l = diagonal (ε ∘ f) ((Equiv.refl κ) k) ((Equiv.refl κ) l)
  · simp [mul_apply, hT, hf.eq_iff, diagonal_apply]
    --> ⊢ (if l = k then ε (f l) else 0) = if k = l then ε (f k) else 0
    grind
  --> ⊢ (1 - T * Tᵀ).PosSemidef
  · have := posSemidef_self_mul_conjTranspose (1 - T * Tᵀ)
    --> this : ((1 - T * Tᵀ) * (1 - T * Tᵀ)ᴴ).PosSemidef
    simpa [mul_sub, sub_mul, Matrix.mul_assoc T, ← Matrix.mul_assoc Tᵀ, h1] using this

theorem Ach.to_sub {f : κ → ι} (hf : f.Injective) (h0 : ∀ i ∉ Set.range f, v i = 0 ∧ ε i = 0)
    (H : Ach v (diagonal ε) E) : Ach (v ∘ f) (diagonal (ε ∘ f)) E := by
  obtain ⟨W, x, γ, ⟨m, D, hW, H⟩, h1⟩ := H
  --> W : ℝ;  x : ι → ℝ;  γ : Matrix ι ι ℝ;  h1 : W + 2 * v ⬝ᵥ x + fro (diagonal ε) γ ≤ E;  m D : ℝ
  --> hW : W = 3 * D - m;  H : Rep0 (fun i j => if i = j then 1 else 0) none D (bord m x γ)
  refine ⟨W, x ∘ f, γ.submatrix f f, ⟨m, D, hW, H.comap (Option.map f) (o := none) ?_ ?_⟩, ?_⟩
  --> ⊢ ∀ (k l : Option κ), (if k = l then 1 else 0) = if Option.map f k = Option.map f l then 1 else 0
  · rintro (_ | k) (_ | l) <;> simp [hf.eq_iff]
  --> ⊢ ∀ (k l : Option κ), bord m (x ∘ f) (γ.submatrix f f) k l = bord m x γ (Option.map f k) (Option.map f l)
  · rintro (_ | k) (_ | l) <;> simp
  --> ⊢ W + 2 * v ∘ f ⬝ᵥ x ∘ f + fro (diagonal (ε ∘ f)) (γ.submatrix f f) ≤ E
  have a := Fintype.sum_of_injective f hf _ (fun i => v i * x i) (fun i hi => by simp [h0 i hi])
    fun _ => rfl
  --> a : ∑ i, v (f i) * x (f i) = ∑ j, v j * x j
  have b := Fintype.sum_of_injective f hf _ (fun i => ε i * γ i i) (fun i hi => by simp [h0 i hi])
    fun _ => rfl
  --> b : ∑ i, ε (f i) * γ (f i) (f i) = ∑ j, ε j * γ j j
  simpa [fro, dotProduct, diagonal_apply, a, b] using h1

def ang (L k : ℕ) : ℝ := (k + 1) * (π / (L + 1))
def band (L k : ℕ) : ℝ := 2 * cos (ang L k)
def amp (L : ℕ) : ℝ := √(2 / (L + 1))
def cpl (L k : ℕ) : ℝ := amp L * sin (ang L k)
def dst1 (L : ℕ) : Matrix (Fin L) (Fin L) ℝ := of fun i k => -amp L * sin ((i.1 + 1) * ang L k)

theorem amp_sq (L) : amp L ^ 2 = 2 / (L + 1) := sq_sqrt (by positivity)

theorem ang_mul (L k : ℕ) : (L + 1) * ang L k = (k + 1) * π := by unfold ang; /-> ⊢ (↑L + 1) * ((↑k + 1) * (π / (↑L + 1))) = (↑k + 1) * π -/ field_simp

theorem ang_pos (L k) : 0 < ang L k := by unfold ang; /-> ⊢ 0 < (↑k + 1) * (π / (↑L + 1)) -/ positivity

theorem ang_lt {k : ℕ} (n : ℕ) (h : n * (k + 1) ≤ L) : n * ang L k < π := by
  have : (n * (k + 1) : ℝ) ≤ L := by exact_mod_cast h
  unfold ang
  --> ⊢ ↑n * ((↑k + 1) * (π / (↑L + 1))) < π
  field_simp
  --> ⊢ ↑n * (↑k + 1) < ↑L + 1
  linarith

theorem sin_end (L k : ℕ) : sin ((L + 1) * ang L k) = 0 := by
  simpa [ang_mul] using sin_nat_mul_pi (k + 1)

theorem cos_sum {x : ℝ} (h : sin x ≠ 0) {n : ℕ} (hn : sin (n * (2 * x)) = 0) :
    ∑ i ∈ range n, cos (i * (2 * x)) = (1 - cos (n * (2 * x))) / 2 := by
  have : ∀ n : ℕ, 2 * sin x * ∑ i ∈ range n, cos (i * (2 * x)) = sin (n * (2 * x) - x) + sin x := by
    intro n
    --> hn : sin (↑n✝ * (2 * x)) = 0
    induction n with
    --> hn : sin (↑n * (2 * x)) = 0
    --> ⊢ 2 * sin x * ∑ i ∈ range 0, cos (↑i * (2 * x)) = sin (↑0 * (2 * x) - x) + sin x
    | zero => simp
    | succ n ih =>
      --> ih : 2 * sin x * ∑ i ∈ range n, cos (↑i * (2 * x)) = sin (↑n * (2 * x) - x) + sin x
      --> ⊢ 2 * sin x * ∑ i ∈ range (n + 1), cos (↑i * (2 * x)) = sin (↑(n + 1) * (2 * x) - x) + sin x
      rw [sum_range_succ, mul_add, ih, show ((n + 1 : ℕ) : ℝ) * (2 * x) - x = n * (2 * x) + x by
        push_cast; ring, sin_add, sin_sub]
      --> ⊢ sin (↑n * (2 * x)) * cos x - cos (↑n * (2 * x)) * sin x + sin x + 2 * sin x * cos (↑n * (2 * x)) = sin (↑n * (2 * x)) * cos x + cos (↑n * (2 * x)) * sin x + sin x
      ring
  have := this n
  --> this : 2 * sin x * ∑ i ∈ range n, cos (↑i * (2 * x)) = sin (↑n * (2 * x) - x) + sin x
  rw [sin_sub, hn] at this
  --> this : 2 * sin x * ∑ i ∈ range n, cos (↑i * (2 * x)) = 0 * cos x - cos (↑n * (2 * x)) * sin x + sin x
  apply mul_left_cancel₀ h
  --> ⊢ sin x * ∑ i ∈ range n, cos (↑i * (2 * x)) = sin x * ((1 - cos (↑n * (2 * x))) / 2)
  linarith

theorem dst1_symm (L) : (dst1 L)ᵀ = dst1 L := by
  ext i k
  --> i k : Fin L  ⊢ (dst1 L)ᵀ i k = dst1 L i k
  simp only [dst1, ang, transpose_apply, of_apply, mul_left_comm]

theorem dst1_sq (L) : dst1 L * dst1 L = 1 := by
  nth_rw 1 [← dst1_symm]
  --> ⊢ (dst1 L)ᵀ * dst1 L = 1
  ext k l
  --> k l : Fin L  ⊢ ((dst1 L)ᵀ * dst1 L) k l = 1 k l
  have k0 := ang_pos L k
  --> k0 : 0 < ang L ↑k
  have l0 := ang_pos L l
  --> l0 : 0 < ang L ↑l
  have k1 := ang_lt (L := L) (k := k) 1 (by omega)
  --> k1 : ↑1 * ang L ↑k < π
  have l1 := ang_lt (L := L) (k := l) 1 (by omega)
  --> l1 : ↑1 * ang L ↑l < π
  push_cast at k1 l1
  --> k1 : 1 * ang L ↑k < π;  l1 : 1 * ang L ↑l < π
  have key (x : ℝ) (h0 : x ≠ 0) (h1 : -π < x / 2) (h2 : x / 2 < π) (h3 : sin ((L + 1) * x) = 0) :
      ∑ i : Fin L, cos ((i.1 + 1) * x) = (-1 - cos ((L + 1) * x)) / 2 := by
    have := @cos_sum (x / 2) (by simpa [sin_eq_zero_iff_of_lt_of_lt h1 h2]) (L + 1)
    --> this : sin (↑(L + 1) * (2 * (x / 2))) = 0 → ∑ i ∈ range (L + 1), cos (↑i * (2 * (x / 2))) = (1 - cos (↑(L + 1) * (2 * (x / 2)))) / 2
    rw [sum_range_succ', sum_range, mul_div_cancel₀ _ two_ne_zero] at this
    --> this : sin (↑(L + 1) * x) = 0 → ∑ i, cos (↑(↑i + 1) * x) + cos (↑0 * x) = (1 - cos (↑(L + 1) * x)) / 2
    simp [h3] at this
    --> this : ∑ x_1, cos ((↑↑x_1 + 1) * x) + 1 = (1 - cos ((↑L + 1) * x)) / 2
    linarith
  have a : ((dst1 L)ᵀ * dst1 L) k l = amp L ^ 2 / 2 * (∑ i : Fin L, cos ((i.1 + 1) *
      (ang L k - ang L l)) - ∑ i : Fin L, cos ((i.1 + 1) * (ang L k + ang L l))) := by
    rw [← sum_sub_distrib, Finset.mul_sum, mul_apply]
    --> ⊢ ∑ j, (dst1 L)ᵀ k j * dst1 L j l = ∑ i, amp L ^ 2 / 2 * (… - …)
    refine sum_congr rfl fun i _ => ?_
    --> i : Fin L;  x✝ : i ∈ univ  ⊢ (dst1 L)ᵀ k i * dst1 L i l = …
    simp [dst1, mul_sub, mul_add, cos_add, cos_sub]
    --> ⊢ amp L * sin ((↑↑i + 1) * ang L ↑k) * (amp L * sin ((↑↑i + 1) * ang L ↑l)) = amp L ^ 2 / 2 * (sin ((↑↑i + 1) * ang L ↑k) * sin ((↑↑i + 1) * ang L ↑l)) + amp L ^ 2 / 2 * (sin ((↑↑i + 1) * ang L ↑k) * sin ((↑↑i + 1) * ang L ↑l))
    ring
  rw [a, amp_sq, key (_ + _) (by linarith) (by linarith) (by linarith)
    (by simp [mul_add, sin_add, sin_end])]
  --> ⊢ 2 / (↑L + 1) / 2 * (∑ i, cos ((↑↑i + 1) * (ang L ↑k - ang L ↑l)) - (-1 - cos ((↑L + 1) * (ang L ↑k + ang L ↑l))) / 2) = 1 k l
  by_cases h : k = l
  --> h : k = l
  · have := sin_sq_add_cos_sq ((L + 1) * ang L l)
    --> this : sin ((↑L + 1) * ang L ↑l) ^ 2 + cos ((↑L + 1) * ang L ↑l) ^ 2 = 1
    rw [sin_end, sq, sq, zero_mul, zero_add] at this
    --> this : cos ((↑L + 1) * ang L ↑l) * cos ((↑L + 1) * ang L ↑l) = 1
    simp [one_apply, h, mul_add, cos_add, sin_end, this]
    --> ⊢ 2 / (↑L + 1) / 2 * (↑L - (-1 - 1) / 2) = 1
    field_simp
    --> ⊢ 2 * ↑L - (-1 - 1) = 2 * (↑L + 1)
    ring
  --> h : ¬k = l
  · rw [key _ (by simp [ang, sub_eq_zero, Fin.val_inj, h]; positivity) (by linarith) (by linarith)
      (by simp [mul_sub, sin_sub, sin_end])]
    --> ⊢ 2 / (↑L + 1) / 2 * ((-1 - cos ((↑L + 1) * (ang L ↑k - ang L ↑l))) / 2 - …) = 1 k l
    simp [h, mul_add, mul_sub, cos_add, cos_sub, sin_end]

theorem sach_iff : SAch L (wire t) E ↔
    Ach (fun k : Fin L => t * cpl L k) (diagonal fun k => -band L k) E := by
  refine (ach_orth (h' := diagonal fun k : Fin L => -band L k) (dst1_symm L) (dst1_sq L) ?_).trans
    (iff_of_eq (congrArg (Ach · _ _) ?_))
  --> ⊢ (of fun i j => (fun i j => wire t (i + 1) (j + 1)) ↑i ↑j) * dst1 L = dst1 L * diagonal fun k => -band L ↑k
  · ext i k
    --> i k : Fin L  ⊢ (… * dst1 L) i k = (dst1 L * diagonal fun k => -band L ↑k) i k
    obtain ⟨f, hf⟩ : ∃ f : ℕ → ℝ, ∀ j, f j = -amp L * sin (j * ang L k) := ⟨_, fun _ => rfl⟩
    have : ∑ j ∈ range (L + 1 + 1), wire 1 (i + 1) j * f j = -f (i + 1 + 1) - f i := by
      simp [wire, sub_mul, show i.1 < L + 1 + 1 by omega]
    rw [sum_range_succ, sum_range_succ', sum_range, show f 0 = 0 by simp [hf],
      show f (L + 1) = 0 by simp [hf, sin_end], mul_zero, mul_zero, add_zero, add_zero] at this
    --> this : ∑ i_1, wire 1 (↑i + 1) (↑i_1 + 1) * f (↑i_1 + 1) = -f (↑i + 1 + 1) - f ↑i
    refine (sum_congr rfl fun j _ => ?_).trans (this.trans ?_)
    --> j : Fin L;  x✝ : j ∈ univ
    --> ⊢ (fun j => of (fun i j => …) i j) j * (fun j => dst1 L j k) j = wire 1 (↑i + 1) (↑j + 1) * f (↑j + 1)
    · simp [wire, hf, dst1]
    --> ⊢ -f (↑i + 1 + 1) - f ↑i = (dst1 L * diagonal fun k => -band L ↑k) i k
    · rw [hf i, show i.1 * ang L k = (i.1 + 1) * ang L k - ang L k by ring]
      --> ⊢ -f (↑i + 1 + 1) - -amp L * sin ((↑↑i + 1) * ang L ↑k - ang L ↑k) = (dst1 L * diagonal fun k => -band L ↑k) i k
      simp [hf, dst1, band, add_one_mul (i.1 + 1 : ℝ), sin_add, sin_sub]
      --> ⊢ amp L * (sin ((↑↑i + 1) * ang L ↑k) * cos (ang L ↑k) + cos ((↑↑i + 1) * ang L ↑k) * sin (ang L ↑k)) + amp L * (sin ((↑↑i + 1) * ang L ↑k) * cos (ang L ↑k) - cos ((↑↑i + 1) * ang L ↑k) * sin (ang L ↑k)) = amp L * sin ((↑↑i + 1) * ang L ↑k) * (2 * cos (ang L ↑k))
      ring
  --> ⊢ (fun i => (fun i => wire t 0 (i + 1)) ↑i) ᵥ* dst1 L = fun k => t * cpl L ↑k
  · ext k
    --> k : Fin L  ⊢ ((fun i => (fun i => wire t 0 (i + 1)) ↑i) ᵥ* dst1 L) k = t * cpl L ↑k
    cases L
    --> k : Fin 0  ⊢ ((fun i => (fun i => wire t 0 (i + 1)) ↑i) ᵥ* dst1 0) k = t * cpl 0 ↑k
    · exact k.elim0
    --> k : Fin (n✝ + 1)
    --> ⊢ ((fun i => (fun i => wire t 0 (i + 1)) ↑i) ᵥ* dst1 (n✝ + 1)) k = t * cpl (n✝ + 1) ↑k
    · simp [vecMul, dotProduct, wire, dst1, cpl]

theorem band_pos (k : Fin (L / 2)) : 0 < band L k := by
  have := ang_lt (L := L) (k := k) 2 (by omega)
  --> this : ↑2 * ang L ↑k < π
  push_cast at this
  --> this : 2 * ang L ↑k < π
  exact mul_pos two_pos (cos_pos_of_mem_Ioo ⟨by linarith [ang_pos L k], by linarith⟩)

theorem band_rev {k l : ℕ} (h : k + l + 1 = L) : band L l = -band L k ∧ cpl L l = cpl L k := by
  have : ang L l = π - ang L k := by
    subst h
    --> ⊢ ang (k + l + 1) l = π - ang (k + l + 1) k
    unfold ang
    --> ⊢ (↑l + 1) * (π / (↑(k + l + 1) + 1)) = π - (↑k + 1) * (π / (↑(k + l + 1) + 1))
    field_simp
    --> ⊢ ↑l + 1 = ↑(k + l + 1) + 1 - (↑k + 1)
    push_cast
    --> ⊢ ↑l + 1 = ↑k + ↑l + 1 + 1 - (↑k + 1)
    ring
  simp [band, cpl, this]

def fold (L : ℕ) : Fin (L / 2) ⊕ Fin (L / 2) → Fin L :=
  Sum.elim (fun k => ⟨L - 1 - k, by omega⟩) fun k => ⟨k, by omega⟩

theorem fold_inj (L) : (fold L).Injective := by
  rintro (k | k) (l | l) <;> simp [fold, Fin.ext_iff] <;> omega

theorem fold_ne (k) : (fold L k).1 + fold L k + 1 ≠ L := by cases k <;> simp [fold] <;> omega

theorem fold_miss {i} (h : i ∉ Set.range (fold L)) : i.1 + i + 1 = L ∧ band L i = 0 := by
  have : i.1 + i + 1 = L := by
    contrapose h
    --> h : ¬↑i + ↑i + 1 = L  ⊢ i ∈ Set.range (fold L)
    by_cases h1 : i < L / 2
    --> h1 : ↑i < L / 2
    · exact ⟨.inr ⟨i, h1⟩, rfl⟩
    --> h1 : ¬↑i < L / 2
    · exact ⟨.inl ⟨L - 1 - i, by omega⟩, by simp [fold, Fin.ext_iff]; /-> ⊢ L - 1 - (L - 1 - ↑i) = ↑i -/ omega⟩
  exact ⟨this, by linarith [(band_rev this).1]⟩

theorem fold_val (k : Fin (L / 2)) : (fold L (.inr k)).1 = k ∧
    band L (fold L (.inl k)) = -band L k ∧ cpl L (fold L (.inl k)) = cpl L k :=
  ⟨rfl, band_rev (by simp [fold]; /-> ⊢ ↑k + (L - 1 - ↑k) + 1 = L -/ omega)⟩

theorem ground_zero (L) : Problem.groundEnergy L 0 = -1 - 2 * ∑ k : Fin (L / 2), band L k := by
  have : Problem.groundEnergy L 0 = -1 + 2 * ∑ k : Fin L, min (-band L k) 0 := by
    refine le_antisymm (ground_le ?_) (le_ground fun E => ?_) <;> simp only [sach_iff, zero_mul]
    --> ⊢ Ach (fun k => 0) (diagonal fun k => -band L ↑k) (-1 + 2 * ∑ k, min (-band L ↑k) 0)
    exacts [ach_atom.free _, Ach.free_ge]
  rw [this, ← Fintype.sum_of_injective _ (fold_inj L) _ _ (fun i hi => by simp [fold_miss hi])
    fun _ => rfl]
  --> ⊢ -1 + 2 * ∑ i, min (-band L ↑(fold L i)) 0 = -1 - 2 * ∑ k, band L ↑k
  simp [fold_val, (band_pos _).le, sub_eq_add_neg]

def WAch (L : ℕ) (t E : ℝ) : Prop :=
  HAch (fun k : Fin (L / 2) => t * cpl L k) (diagonal fun k => band L k) E

def binding (L : ℕ) : ℝ := Problem.groundEnergy L (3 / 5) - Problem.groundEnergy L 0

theorem binding_le (H : WAch L (3 / 5) E) : binding L ≤ E + 1 := by
  have := ground_le (t := 3 / 5) (sach_iff.2 (Ach.of_sub (fold_inj L)
    (Ach.reindex (.refl _) (by simp [fold_val]) (by simp [fold_val, diagonal_apply]) H)))
  --> this : Problem.groundEnergy L (3 / 5) ≤ E - 2 * (diagonal fun k => band L ↑k).trace
  rw [trace_diagonal] at this
  --> this : Problem.groundEnergy L (3 / 5) ≤ E - 2 * ∑ i, band L ↑i
  rw [binding, ground_zero]
  --> ⊢ Problem.groundEnergy L (3 / 5) - (-1 - 2 * ∑ k, band L ↑k) ≤ E + 1
  linarith

theorem le_binding {C} (H : ∀ E, WAch L (3 / 5) E → C ≤ E) : C + 1 - 4 * amp L ≤ binding L := by
  rw [binding, ground_zero, le_sub_iff_add_le]
  --> ⊢ C + 1 - 4 * amp L + (-1 - 2 * ∑ k, band L ↑k) ≤ Problem.groundEnergy L (3 / 5)
  refine le_ground fun E h => ?_
  --> E : ℝ;  h : SAch L (wire (3 / 5)) E  ⊢ C + 1 - 4 * amp L + (-1 - 2 * ∑ k, band L ↑k) ≤ E
  have h1 : Ach (fun k : Fin L => if k.1 + k + 1 = L then 0 else 3 / 5 * cpl L k)
      (diagonal fun k => -band L k) (E + 4 * amp L) := by
    refine ((sach_iff.1 h).perturb _ _).le ?_
    --> ⊢ E + (4 * √(∑ i, ((if ↑i + ↑i + 1 = L then 0 else 3 / 5 * cpl L ↑i) - 3 / 5 * cpl L ↑i) ^ 2) + 2 * ∑ i, ∑ j, |diagonal (fun k => -band L ↑k) i j - diagonal (fun k => -band L ↑k) i j|) ≤ E + 4 * amp L
    simp [amp, -sqrt_div, -sqrt_div']
    --> ⊢ √(∑ i, ((if ↑i + ↑i + 1 = L then 0 else 3 / 5 * cpl L ↑i) - 3 / 5 * cpl L ↑i) ^ 2) ≤ √(2 / (↑L + 1))
    rw [← amp_sq]
    --> ⊢ √(∑ i, ((if ↑i + ↑i + 1 = L then 0 else 3 / 5 * cpl L ↑i) - 3 / 5 * cpl L ↑i) ^ 2) ≤ √(amp L ^ 2)
    refine sqrt_le_sqrt (le_trans (b := ∑ k ∈ range L, if k = L / 2 then amp L ^ 2 else 0) ?_ ?_)
    --> ⊢ ∑ i, … ≤ ∑ k ∈ range L, if k = L / 2 then amp L ^ 2 else 0
    · rw [sum_range]
      --> ⊢ … ≤ ∑ i, if ↑i = L / 2 then amp L ^ 2 else 0
      refine sum_le_sum fun k _ => ?_
      --> k : Fin L;  x✝ : k ∈ univ
      --> ⊢ ((if ↑k + ↑k + 1 = L then 0 else 3 / 5 * cpl L ↑k) - 3 / 5 * cpl L ↑k) ^ 2 ≤ if ↑k = L / 2 then amp L ^ 2 else 0
      split_ifs
      --> h✝¹ : ↑k + ↑k + 1 = L;  h✝ : ↑k = L / 2  ⊢ (0 - 3 / 5 * cpl L ↑k) ^ 2 ≤ amp L ^ 2
      · unfold cpl
        --> ⊢ (0 - 3 / 5 * (amp L * sin (ang L ↑k))) ^ 2 ≤ amp L ^ 2
        nlinarith [sin_sq_le_one (ang L k), sq_nonneg (amp L)]
      --> h✝¹ : ↑k + ↑k + 1 = L;  h✝ : ¬↑k = L / 2  ⊢ (0 - 3 / 5 * cpl L ↑k) ^ 2 ≤ 0
      · omega
      --> h✝¹ : ¬↑k + ↑k + 1 = L;  h✝ : ↑k = L / 2  ⊢ (3 / 5 * cpl L ↑k - 3 / 5 * cpl L ↑k) ^ 2 ≤ amp L ^ 2
      all_goals simp [sq_nonneg]
    --> ⊢ (∑ k ∈ range L, if k = L / 2 then amp L ^ 2 else 0) ≤ amp L ^ 2
    · rw [sum_ite_eq']
      --> ⊢ (if L / 2 ∈ range L then amp L ^ 2 else 0) ≤ amp L ^ 2
      split_ifs <;> simp [sq_nonneg]
  have h2 := h1.to_sub (fold_inj L) fun i hi => by simp [fold_miss hi]
  --> h2 : Ach ((fun k => if ↑k + ↑k + 1 = L then 0 else 3 / 5 * cpl L ↑k) ∘ fold L) (diagonal ((fun k => -band L ↑k) ∘ fold L)) (E + 4 * amp L)
  have := H (E + 4 * amp L + 2 * ∑ k : Fin (L / 2), band L k) ((h2.reindex (.refl _)
    (by simp only [Function.comp, fold_ne]; /-> ⊢ ∀ (k : Fin (L / 2) ⊕ Fin (L / 2)), ((fun k => 3 / 5 * cpl L ↑k) ⊕ᵥ fun k => 3 / 5 * cpl L ↑k) k = if False then 0 else 3 / 5 * cpl L ↑(fold L ((Equiv.refl (Fin (L / 2) ⊕ Fin (L / 2))) k)) -/ simp [fold_val])
    (by simp [fold_val, diagonal_apply])).le (by simp))
  --> this : C ≤ E + 4 * amp L + 2 * ∑ k, band L ↑k
  linarith

theorem binding_bdd (L) : |binding L| ≤ 4 := by
  have key (s t : ℝ) (h : (t - s) ^ 2 ≤ 1) :
      Problem.groundEnergy L s - 4 ≤ Problem.groundEnergy L t := by
    refine le_ground fun E H => sub_le_iff_le_add.2 (ground_le ((Ach.perturb H _ _).le ?_))
    --> E : ℝ;  H : SAch L (wire t) E
    --> ⊢ E + (4 * √(∑ i, ((fun i => wire s 0 (i + 1)) ↑i - (fun i => wire t 0 (i + 1)) ↑i) ^ 2) + 2 * ∑ i, ∑ j, |of (fun i j => (fun i j => wire s (i + 1) (j + 1)) ↑i ↑j) i j - of (fun i j => (fun i j => wire t (i + 1) (j + 1)) ↑i ↑j) i j|) ≤ E + 4
    cases L <;> simp [Fin.sum_univ_succ, wire, neg_add_eq_sub, h]
  rw [binding, abs_le]
  --> ⊢ -4 ≤ Problem.groundEnergy L (3 / 5) - Problem.groundEnergy L 0 ∧ Problem.groundEnergy L (3 / 5) - Problem.groundEnergy L 0 ≤ 4
  constructor <;> linarith [key 0 (3 / 5) (by norm_num), key (3 / 5) 0 (by norm_num)]

end
end AIM

end

section -- A.Moments



/-! Sums over the modes of a long wire tend to integrals, which have closed forms. -/

namespace AIM
open Finset Real Filter Topology

theorem tendsto_step (c : ℝ) : Tendsto (fun L : ℕ => c / (L + 1)) atTop (𝓝 0) := by
  simpa [div_eq_mul_inv] using tendsto_one_div_add_atTop_nhds_zero_nat.const_mul c

theorem riemann {F : ℝ → ℝ} (hF : Continuous F) :
    Tendsto (fun L : ℕ => ∑ k ∈ range (L / 2), π / (L + 1) * F (ang L k)) atTop
      (𝓝 (∫ x in 0..π / 2, F x)) := by
  have b1 {L k : ℕ} (h : k ≤ L / 2) : k * (π / (L + 1)) ≤ π / 2 := by
    field_simp
    --> ⊢ ↑k * 2 ≤ ↑L + 1
    norm_cast
    --> ⊢ k * 2 ≤ L + 1
    omega
  have h1 : Tendsto (fun L : ℕ => (L / 2 : ℕ) * (π / (L + 1))) atTop (𝓝 (π / 2)) := by
    refine tendsto_of_tendsto_of_tendsto_of_le_of_le (g := fun L : ℕ => π / 2 - π / (L + 1))
      (by simpa using (tendsto_step π).const_sub (π / 2)) tendsto_const_nhds (fun L => ?_)
      fun L => b1 le_rfl
    --> L : ℕ  ⊢ (fun L => π / 2 - π / (↑L + 1)) L ≤ ↑(L / 2) * (π / (↑L + 1))
    simp only [sub_le_iff_le_add]
    --> ⊢ π / 2 ≤ ↑(L / 2) * (π / (↑L + 1)) + π / (↑L + 1)
    field_simp
    --> ⊢ ↑L + 1 ≤ 2 * (↑(L / 2) + 1)
    norm_cast
    --> ⊢ L + 1 ≤ 2 * (L / 2 + 1)
    omega
  refine (((intervalIntegral.continuous_primitive hF.intervalIntegrable 0).tendsto _).comp
    h1).congr_dist (Metric.tendsto_nhds.2 fun ε hε => ?_)
  --> ε : ℝ;  hε : ε > 0
  --> ⊢ ∀ᶠ (x : ℕ) in atTop, dist (dist (((fun b => ∫ (x : ℝ) in 0..b, F x) ∘ fun L => ↑(L / 2) * (π / (↑L + 1))) x) (∑ k ∈ range (x / 2), π / (↑x + 1) * F (ang x k))) 0 < ε
  obtain ⟨δ, hδ, h2⟩ := Metric.uniformContinuousOn_iff.1
    ((isCompact_Icc (a := 0) (b := π / 2)).uniformContinuousOn_of_continuous hF.continuousOn)
    (ε / π) (by positivity)
  --> δ : ℝ;  hδ : δ > 0
  --> h2 : ∀ x ∈ Set.Icc 0 (π / 2), ∀ y ∈ Set.Icc 0 (π / 2), dist x y < δ → dist (F x) (F y) < ε / π
  filter_upwards [(tendsto_step π).eventually_lt_const hδ] with L hL
  --> L : ℕ;  hL : π / (↑L + 1) < δ
  --> ⊢ dist (dist (… L) (∑ k ∈ range (L / 2), π / (↑L + 1) * F (ang L k))) 0 < ε
  have h0 : 0 < π / (L + 1) := by positivity
  have h3 := intervalIntegral.sum_integral_adjacent_intervals (μ := MeasureTheory.volume)
    (a := fun k => k * (π / (L + 1))) (n := L / 2) fun _ _ => hF.intervalIntegrable _ _
  --> h3 : ∑ k ∈ range (L / 2), ∫ (x : ℝ) in ↑k * (π / (↑L + 1))..↑(k + 1) * (π / (↑L + 1)), F x = ∫ (x : ℝ) in ↑0 * (π / (↑L + 1))..↑(L / 2) * (π / (↑L + 1)), F x
  rw [Nat.cast_zero, zero_mul] at h3
  --> h3 : … = ∫ (x : ℝ) in 0..↑(L / 2) * (π / (↑L + 1)), F x
  rw [Function.comp, dist_zero_right, norm_of_nonneg dist_nonneg, ← h3]
  --> ⊢ dist (∑ k ∈ range (L / 2), ∫ (x : ℝ) in ↑k * (π / (↑L + 1))..↑(k + 1) * (π / (↑L + 1)), F x) … < ε
  refine (dist_sum_sum_le_of_le _ (d := fun _ => ε / π * (π / (L + 1))) fun k hk => ?_).trans_lt ?_
  --> k : ℕ;  hk : k ∈ range (L / 2)
  --> ⊢ dist (∫ (x : ℝ) in ↑k * (π / (↑L + 1))..↑(k + 1) * (π / (↑L + 1)), F x) (π / (↑L + 1) * F (ang L k)) ≤ ε / π * (π / (↑L + 1))
  · have h4 := b1 (mem_range.1 hk)
    --> h4 : ↑k.succ * (π / (↑L + 1)) ≤ π / 2
    have h5 : 0 ≤ k * (π / (L + 1)) := by positivity
    unfold ang
    --> ⊢ dist … (π / (↑L + 1) * F ((↑k + 1) * (π / (↑L + 1)))) ≤ ε / π * (π / (↑L + 1))
    generalize π / (L + 1) = h at *
    --> h : ℝ;  hL : h < δ;  h0 : 0 < h
    --> h3 : ∑ k ∈ range (L / 2), ∫ (x : ℝ) in ↑k * h..↑(k + 1) * h, F x = ∫ (x : ℝ) in 0..↑(L / 2) * h, F x
    --> h4 : ↑k.succ * h ≤ π / 2;  h5 : 0 ≤ ↑k * h
    --> ⊢ dist (∫ (x : ℝ) in ↑k * h..↑(k + 1) * h, F x) (h * F ((↑k + 1) * h)) ≤ ε / π * h
    push_cast [add_one_mul] at *
    --> h3 : ∑ x ∈ range (L / 2), ∫ (x : ℝ) in ↑x * h..↑x * h + h, F x = ∫ (x : ℝ) in 0..↑(L / 2) * h, F x
    --> h4 : ↑k * h + h ≤ π / 2
    --> ⊢ dist (∫ (x : ℝ) in ↑k * h..↑k * h + h, F x) (h * F (↑k * h + h)) ≤ ε / π * h
    have := intervalIntegral.norm_integral_le_of_norm_le_const (a := k * h) (b := k * h + h)
      (f := fun x => F x - F (k * h + h)) (C := ε / π) fun x hx => by
        --> x : ℝ;  hx : x ∈ Set.uIoc (↑k * h) (↑k * h + h)  ⊢ ‖F x - F (↑k * h + h)‖ ≤ ε / π
        rw [Set.uIoc_of_le (by linarith)] at hx
        --> hx : x ∈ Set.Ioc (↑k * h) (↑k * h + h)
        obtain ⟨x1, x2⟩ := hx
        --> x1 : ↑k * h < x;  x2 : x ≤ ↑k * h + h
        exact (h2 x ⟨by linarith, by linarith⟩ _ ⟨by linarith, h4⟩
          (abs_lt.2 ⟨by linarith, by linarith⟩)).le
    --> this : ‖∫ (x : ℝ) in ↑k * h..↑k * h + h, F x - F (↑k * h + h)‖ ≤ ε / π * |↑k * h + h - ↑k * h|
    simpa [hF.intervalIntegrable, abs_of_pos h0, dist_eq] using this
  --> ⊢ ∑ b ∈ range (L / 2), ε / π * (π / (↑L + 1)) < ε
  · rw [sum_const, card_range, nsmul_eq_mul, mul_left_comm]
    --> ⊢ ε / π * (↑(L / 2) * (π / (↑L + 1))) < ε
    grw [b1 le_rfl]
    --> ⊢ ε / π * (π / 2) < ε
    field_simp
    --> ⊢ 1 < 2
    norm_num

/-- `x` is the integral of `f` against the positive half of the semicircle law. -/
def Mom (f : ℝ → ℝ) (x : ℝ) : Prop :=
  Tendsto (fun L => ∑ k : Fin (L / 2), cpl L k ^ 2 * f (band L k)) atTop (𝓝 x)

variable {f g : ℝ → ℝ} {x y s : ℝ}

theorem Mom.congr (h : Mom f x) (h1 : ∀ e, 0 < e → g e = f e) (h2 : y = x) : Mom g y := by
  simpa only [Mom, h1 _ (band_pos _), h2] using h

theorem Mom.sub (h : Mom f x) (h1 : Mom g y) : Mom (fun e => f e - g e) (x - y) := by
  simpa only [Mom, mul_sub, sum_sub_distrib] using Tendsto.sub h h1

theorem Mom.mul (h : Mom f x) (c : ℝ) : Mom (fun e => c * f e) (c * x) := by
  simpa only [Mom, mul_sum, mul_left_comm] using Tendsto.const_mul c h

theorem mom_of_deriv (G : ℝ → ℝ) (hf : Continuous fun e => f |e|)
    (hG : ∀ θ, 0 ≤ sin θ → 0 ≤ cos θ → HasDerivAt G (4 * sin θ ^ 2 * f (2 * cos θ)) θ)
    (hx : x = (G (π / 2) - G 0) / (2 * π)) : Mom f x := by
  have h1 : Continuous fun θ => 4 * sin θ ^ 2 * f |2 * cos θ| :=
    Continuous.mul (by fun_prop) (hf.comp (by fun_prop))
  have h2 := (riemann h1).div_const (2 * π)
  --> h2 : Tendsto (fun a => (∑ k ∈ range (a / 2), π / (↑a + 1) * (4 * sin (ang a k) ^ 2 * f |2 * cos (ang a k)|)) / (2 * π)) atTop (𝓝 ((∫ (x : ℝ) in 0..π / 2, 4 * sin x ^ 2 * f |2 * cos x|) / (2 * π)))
  rw [intervalIntegral.integral_eq_sub_of_hasDerivAt (f := G) _ (h1.intervalIntegrable _ _),
    ← hx] at h2
  --> h2 : Tendsto … atTop (𝓝 x)
  · refine h2.congr fun L => ?_
    --> L : ℕ
    --> ⊢ (∑ k ∈ range (L / 2), π / (↑L + 1) * (4 * sin (ang L k) ^ 2 * f |2 * cos (ang L k)|)) / (2 * π) = ∑ k, cpl L ↑k ^ 2 * f (band L ↑k)
    rw [sum_range, sum_div]
    --> ⊢ ∑ i, π / (↑L + 1) * (4 * sin (ang L ↑i) ^ 2 * f |2 * cos (ang L ↑i)|) / (2 * π) = ∑ k, cpl L ↑k ^ 2 * f (band L ↑k)
    refine sum_congr rfl fun k _ => ?_
    --> k : Fin (L / 2);  x✝ : k ∈ univ
    --> ⊢ π / (↑L + 1) * (4 * sin (ang L ↑k) ^ 2 * f |2 * cos (ang L ↑k)|) / (2 * π) = cpl L ↑k ^ 2 * f (band L ↑k)
    rw [← band, abs_of_pos (band_pos k), cpl, mul_pow, amp_sq]
    --> ⊢ π / (↑L + 1) * (4 * sin (ang L ↑k) ^ 2 * f (band L ↑k)) / (2 * π) = 2 / (↑L + 1) * sin (ang L ↑k) ^ 2 * f (band L ↑k)
    field_simp
    --> ⊢ 4 * sin (ang L ↑k) ^ 2 * f (band L ↑k) = sin (ang L ↑k) ^ 2 * f (band L ↑k) * 2 ^ 2
    ring
  --> ⊢ ∀ x ∈ Set.uIcc 0 (π / 2), HasDerivAt G (4 * sin x ^ 2 * f |2 * cos x|) x
  · rw [Set.uIcc_of_le (by positivity)]
    --> ⊢ ∀ x ∈ Set.Icc 0 (π / 2), HasDerivAt G (4 * sin x ^ 2 * f |2 * cos x|) x
    rintro θ ⟨a, b⟩
    --> θ : ℝ;  a : 0 ≤ θ;  b : θ ≤ π / 2  ⊢ HasDerivAt G (4 * sin θ ^ 2 * f |2 * cos θ|) θ
    have := cos_nonneg_of_mem_Icc ⟨by linarith, b⟩
    --> this : 0 ≤ cos θ
    rw [abs_of_nonneg (by positivity)]
    --> ⊢ HasDerivAt G (4 * sin θ ^ 2 * f (2 * cos θ)) θ
    exact hG θ (sin_nonneg_of_nonneg_of_le_pi a (by linarith)) this

theorem mom_one : Mom (fun _ => 1) (1 / 2) := by
  refine mom_of_deriv (fun θ => 2 * (θ - sin θ * cos θ)) (by fun_prop) (fun θ _ _ => ?_)
    (by simp; /-> ⊢ 2⁻¹ = 2 * (π / 2) / (2 * π) -/ field_simp)
  --> θ : ℝ;  x✝¹ : 0 ≤ sin θ;  x✝ : 0 ≤ cos θ
  --> ⊢ HasDerivAt (fun θ => 2 * (θ - sin θ * cos θ)) (4 * sin θ ^ 2 * 1) θ
  refine (((hasDerivAt_id θ).sub ((hasDerivAt_sin θ).mul (hasDerivAt_cos θ))).const_mul
    2).congr_deriv ?_
  --> ⊢ 2 * (1 - (cos θ * cos θ + sin θ * -sin θ)) = 4 * sin θ ^ 2 * 1
  linarith [sin_sq_add_cos_sq θ]

theorem mom_id : Mom (fun e => e) (4 / (3 * π)) := by
  refine mom_of_deriv (fun θ => 8 / 3 * sin θ ^ 3) (by fun_prop) (fun θ _ _ => ?_) (by simp; /-> ⊢ 4 / (3 * π) = 8 / 3 / (2 * π) -/ ring)
  --> θ : ℝ;  x✝¹ : 0 ≤ sin θ;  x✝ : 0 ≤ cos θ
  --> ⊢ HasDerivAt (fun θ => 8 / 3 * sin θ ^ 3) (4 * sin θ ^ 2 * (2 * cos θ)) θ
  exact (((hasDerivAt_sin θ).pow 3).const_mul _).congr_deriv (by simp; /-> ⊢ 8 / 3 * (3 * sin θ ^ 2 * cos θ) = 4 * sin θ ^ 2 * (2 * cos θ) -/ ring)

theorem primitive (h0 : 0 < s) (h2 : s ≠ 2) : ∃ A : ℝ → ℝ, A 0 = 0 ∧ A (π / 2) = Numerics.JJ s ∧
    ∀ θ, 0 ≤ sin θ → 0 ≤ cos θ → HasDerivAt A (1 / (s + 2 * cos θ)) θ := by
  have r2 := sq_sqrt (abs_nonneg (4 - s * s))
  --> r2 : √|4 - s * s| ^ 2 = |4 - s * s|
  have r0 : 0 < √|4 - s * s| := sqrt_pos.2 (abs_pos.2 fun h => h2 (by nlinarith))
  unfold Numerics.JJ
  --> ⊢ ∃ A, A 0 = 0 ∧ (A (π / 2) = have r := √|4 - s * s|; (if s < 2 then log ((2 + r) / s) else arctan (r / 2)) / r) ∧ …
  generalize √|4 - s * s| = r at *
  --> r : ℝ;  r2 : r ^ 2 = |4 - s * s|;  r0 : 0 < r  ⊢ ∃ A, A 0 = 0 ∧ (A (π / 2) = have r := r; …) ∧ …
  have dc (a b θ : ℝ) := ((hasDerivAt_cos θ).const_mul b).const_add a
  --> dc : ∀ (a b θ : ℝ), HasDerivAt (fun x => a + b * cos x) (b * -sin θ) θ
  have ds (θ : ℝ) := (hasDerivAt_sin θ).const_mul r
  --> ds : ∀ (θ : ℝ), HasDerivAt (fun y => r * sin y) (r * cos θ) θ
  by_cases h : s < 2
  --> h : s < 2
  · rw [abs_of_pos (by nlinarith)] at r2
    --> r2 : r ^ 2 = 4 - s * s
    refine ⟨fun θ => log ((2 + s * cos θ + r * sin θ) / (s + 2 * cos θ)) / r,
      by simp [add_comm], by simp [h], fun θ _ _ => ?_⟩
    --> θ : ℝ;  x✝¹ : 0 ≤ sin θ;  x✝ : 0 ≤ cos θ
    --> ⊢ HasDerivAt (fun θ => log ((2 + s * cos θ + r * sin θ) / (s + 2 * cos θ)) / r) (1 / (s + 2 * cos θ)) θ
    refine (((((dc 2 s θ).fun_add (ds θ)).fun_div (dc s 2 θ) (by positivity)).log
      (by positivity)).div_const r).congr_deriv ?_
    --> ⊢ ((s * -sin θ + r * cos θ) * (s + 2 * cos θ) - (2 + s * cos θ + r * sin θ) * (2 * -sin θ)) / (s + 2 * cos θ) ^ 2 / … / r = 1 / (s + 2 * cos θ)
    field_simp
    --> ⊢ (-(s * sin θ) + r * cos θ) * (s + cos θ * 2) - -(sin θ * 2 * (2 + s * cos θ + sin θ * r)) = r * (2 + s * cos θ + sin θ * r)
    grind [sin_sq_add_cos_sq θ]
  --> h : ¬s < 2
  · rw [abs_of_nonpos (by nlinarith)] at r2
    --> r2 : r ^ 2 = -(4 - s * s)
    refine ⟨fun θ => arctan (r * sin θ / (2 + s * cos θ)) / r, by simp, by simp [h],
      fun θ _ _ => ?_⟩
    --> θ : ℝ;  x✝¹ : 0 ≤ sin θ;  x✝ : 0 ≤ cos θ
    --> ⊢ HasDerivAt (fun θ => arctan (r * sin θ / (2 + s * cos θ)) / r) (1 / (s + 2 * cos θ)) θ
    refine (((ds θ).fun_div (dc 2 s θ) (by positivity)).arctan.div_const r).congr_deriv ?_
    --> ⊢ 1 / (1 + (r * sin θ / (2 + s * cos θ)) ^ 2) * ((r * cos θ * (2 + s * cos θ) - r * sin θ * (s * -sin θ)) / (2 + s * cos θ) ^ 2) / r = 1 / (s + 2 * cos θ)
    field_simp
    --> ⊢ (cos θ * (2 + s * cos θ) - -(sin θ ^ 2 * s)) * (s + 2 * cos θ) = (2 + s * cos θ) ^ 2 + r ^ 2 * sin θ ^ 2
    grind [sin_sq_add_cos_sq θ]

theorem mom_pole (h0 : 0 < s) (h2 : s ≠ 2) :
    Mom (fun e => s / (s + e)) (s * (π * s / 2 - 2 + (4 - s * s) * Numerics.JJ s) / (2 * π)) ∧
    Mom (fun e => s / (s + e) * (s / (s + e)))
      (s * s * (2 / s - π / 2 + s * Numerics.JJ s) / (2 * π)) := by
  obtain ⟨A, a0, a1, hA⟩ := primitive h0 h2
  --> A : ℝ → ℝ;  a0 : A 0 = 0;  a1 : A (π / 2) = Numerics.JJ s
  --> hA : ∀ (θ : ℝ), 0 ≤ sin θ → 0 ≤ cos θ → HasDerivAt A (1 / (s + 2 * cos θ)) θ
  have hc : Continuous fun e => s / (s + |e|) :=
    continuous_const.div (by fun_prop) fun _ => by positivity
  constructor
  --> ⊢ Mom (fun e => s / (s + e)) (s * (π * s / 2 - 2 + (4 - s * s) * Numerics.JJ s) / (2 * π))
  · refine mom_of_deriv (fun θ => s * (s * θ - 2 * sin θ + (4 - s * s) * A θ)) hc
      (fun θ a b => ?_) (by simp only [a0, a1, sin_zero, sin_pi_div_two]; /-> ⊢ … / (2 * π) = (s * (s * (π / 2) - 2 * 1 + (4 - s * s) * Numerics.JJ s) - s * (s * 0 - 2 * 0 + (4 - s * s) * 0)) / (2 * π) -/ ring)
    --> θ : ℝ;  a : 0 ≤ sin θ;  b : 0 ≤ cos θ
    --> ⊢ HasDerivAt (fun θ => s * (s * θ - 2 * sin θ + (4 - s * s) * A θ)) (4 * sin θ ^ 2 * (s / (s + 2 * cos θ))) θ
    refine (((((hasDerivAt_id θ).const_mul s).sub ((hasDerivAt_sin θ).const_mul 2)).add
      ((hA θ a b).const_mul _)).const_mul s).congr_deriv ?_
    --> ⊢ s * (s * 1 - 2 * cos θ + (4 - s * s) * (1 / (s + 2 * cos θ))) = 4 * sin θ ^ 2 * (s / (s + 2 * cos θ))
    rw [sin_sq]
    --> ⊢ s * (s * 1 - 2 * cos θ + (4 - s * s) * (1 / (s + 2 * cos θ))) = 4 * (1 - cos θ ^ 2) * (s / (s + 2 * cos θ))
    field_simp
    --> ⊢ (s - 2 * cos θ) * (s + 2 * cos θ) + (4 - s ^ 2) = 4 * (1 - cos θ ^ 2)
    ring
  --> ⊢ Mom (fun e => s / (s + e) * (s / (s + e))) (s * s * (2 / s - π / 2 + s * Numerics.JJ s) / (2 * π))
  · refine mom_of_deriv (fun θ => s * s * (2 * sin θ / (s + 2 * cos θ) - θ + s * A θ)) (hc.mul hc)
      (fun θ a b => ?_) (by simp [a0, a1])
    --> θ : ℝ;  a : 0 ≤ sin θ;  b : 0 ≤ cos θ
    --> ⊢ HasDerivAt (fun θ => s * s * (2 * sin θ / (s + 2 * cos θ) - θ + s * A θ)) (4 * sin θ ^ 2 * (s / (s + 2 * cos θ) * (s / (s + 2 * cos θ)))) θ
    refine ((((((hasDerivAt_sin θ).const_mul 2).div (((hasDerivAt_cos θ).const_mul 2).const_add s)
      (by positivity)).sub (hasDerivAt_id θ)).add ((hA θ a b).const_mul _)).const_mul _).congr_deriv ?_
    --> ⊢ s * s * ((2 * cos θ * (s + 2 * cos θ) - 2 * sin θ * (2 * -sin θ)) / (s + 2 * cos θ) ^ 2 - 1 + s * (1 / (s + 2 * cos θ))) = 4 * sin θ ^ 2 * …
    field_simp
    --> ⊢ 2 * (cos θ * (s + 2 * cos θ) - -(2 * sin θ ^ 2)) - (s + 2 * cos θ) ^ 2 + s * (s + 2 * cos θ) = sin θ ^ 2 * 4
    ring

open Numerics

def Poles : Prop := ∀ a, a < NM + 1 → 0 < par 8 a ∧ par 8 a ≠ 2 ∧ ∀ b, b < a → par 8 a ≠ par 8 b

noncomputable def eb (a : ℕ) (e : ℝ) : ℝ := if a = 0 then 1 else par 8 a / (par 8 a + e)

noncomputable def fb (a : ℕ) (e : ℝ) : ℝ := eb a e - eb NM e

variable {a b : ℕ}

theorem Poles.m1 (P : Poles) (ha : a < NM + 1) : Mom (eb a) (mom a) := by
  unfold eb mom
  --> ⊢ Mom (fun e => if a = 0 then 1 else par 8 a / (par 8 a + e)) (have s := par 8 a; if a = 0 then 1 / 2 else s * (π * s / 2 - 2 + (4 - s * s) * JJ s) / (2 * π))
  split_ifs
  --> h✝ : a = 0  ⊢ Mom (fun e => 1) (have s := par 8 a; 1 / 2)
  exacts [mom_one, (mom_pole (P a ha).1 (P a ha).2.1).1]

theorem Poles.m2 (P : Poles) (ha : a < NM + 1) (hb : b < NM + 1) :
    Mom (fun e => eb a e * eb b e) (mom2 a b) := by
  obtain ⟨a0, a2, a3⟩ := P a ha
  --> a0 : 0 < par 8 a;  a2 : par 8 a ≠ 2;  a3 : ∀ b < a, par 8 a ≠ par 8 b
  obtain ⟨b0, -, b3⟩ := P b hb
  --> b0 : 0 < par 8 b;  b3 : ∀ b_1 < b, par 8 b ≠ par 8 b_1
  unfold mom2
  --> ⊢ Mom (fun e => eb a e * eb b e) (have s := par 8 a; have t := par 8 b; if a = 0 then mom b else if b = 0 then mom a else if a = b then s * s * (2 / s - π / 2 + s * JJ s) / (2 * π) else (t * mom a - s * mom b) / (t - s))
  split_ifs with h1 h2 h3
  --> h1 : a = 0  ⊢ Mom (fun e => eb a e * eb b e) (have s := par 8 a; have t := par 8 b; mom b)
  · exact (P.m1 hb).congr (by simp [eb, h1]) rfl
  --> h1 : ¬a = 0;  h2 : b = 0
  --> ⊢ Mom (fun e => eb a e * eb b e) (have s := par 8 a; have t := par 8 b; mom a)
  · exact (P.m1 ha).congr (by simp [eb, h2]) rfl
  --> h1 : ¬a = 0;  h2 : ¬b = 0;  h3 : a = b
  --> ⊢ Mom (fun e => eb a e * eb b e) (have s := par 8 a; have t := par 8 b; …)
  · exact (mom_pole a0 a2).2.congr (by simp [eb, ← h3, h1]) rfl
  --> h1 : ¬a = 0;  h2 : ¬b = 0;  h3 : ¬a = b
  --> ⊢ Mom (fun e => eb a e * eb b e) (have s := par 8 a; have t := par 8 b; (t * mom a - s * mom b) / (t - s))
  have : par 8 b - par 8 a ≠ 0 :=
    sub_ne_zero.2 ((lt_or_gt_of_ne h3).elim (b3 a) fun h => (a3 b h).symm)
  refine ((((P.m1 ha).mul _).sub ((P.m1 hb).mul _)).mul _).congr (fun e he => ?_)
    (div_eq_inv_mul _ _)
  --> e : ℝ;  he : 0 < e  ⊢ eb a e * eb b e = (par 8 b - par 8 a)⁻¹ * (par 8 b * eb a e - par 8 a * eb b e)
  simp only [eb, h1, h2, if_false]
  --> ⊢ par 8 a / (par 8 a + e) * (par 8 b / (par 8 b + e)) = (par 8 b - par 8 a)⁻¹ * (par 8 b * (par 8 a / (par 8 a + e)) - par 8 a * (par 8 b / (par 8 b + e)))
  field_simp
  --> ⊢ par 8 b - par 8 a = par 8 b + e - (par 8 a + e)
  ring

theorem Poles.mul_eb (P : Poles) (ha : a < NM + 1) (h : a ≠ 0) {e} (he : 0 < e) :
    e * eb a e = par 8 a * (1 - eb a e) := by
  have := (P a ha).1
  --> this : 0 < par 8 a
  rw [eb, if_neg h]
  --> ⊢ e * (par 8 a / (par 8 a + e)) = par 8 a * (1 - par 8 a / (par 8 a + e))
  field_simp
  --> ⊢ e = par 8 a + e - par 8 a
  ring

theorem Poles.mE (P : Poles) (ha : a < NM + 1) (hb : b < NM + 1) :
    Mom (fun e => e * eb a e * eb b e) (momE a b) := by
  have e0 (e) : eb 0 e = 1 := if_pos rfl
  unfold momE
  --> ⊢ Mom (fun e => e * eb a e * eb b e) (if a = 0 then if b = 0 then 4 / (3 * π) else par 8 b * (1 / 2 - mom b) else par 8 a * (mom b - mom2 a b))
  split_ifs with h1 h2
  --> h1 : a = 0;  h2 : b = 0  ⊢ Mom (fun e => e * eb a e * eb b e) (4 / (3 * π))
  · exact mom_id.congr (by simp [e0, h1, h2]) rfl
  --> h1 : a = 0;  h2 : ¬b = 0  ⊢ Mom (fun e => e * eb a e * eb b e) (par 8 b * (1 / 2 - mom b))
  · exact ((mom_one.sub (P.m1 hb)).mul _).congr (fun e he => by
      --> e : ℝ;  he : 0 < e  ⊢ e * eb a e * eb b e = par 8 b * (1 - eb b e)
      rw [h1, e0, mul_one, P.mul_eb hb h2 he]) rfl
  --> h1 : ¬a = 0  ⊢ Mom (fun e => e * eb a e * eb b e) (par 8 a * (mom b - mom2 a b))
  · exact (((P.m1 hb).sub (P.m2 ha hb)).mul _).congr (fun e he => by
      --> e : ℝ;  he : 0 < e  ⊢ e * eb a e * eb b e = par 8 a * (eb b e - eb a e * eb b e)
      rw [P.mul_eb ha h1 he]; ring) rfl

theorem Poles.grams (P : Poles) (a b : Fin NM) : Mom (fun e => fb a e * 1 * fb b e) (gram a b) ∧
    Mom (fun e => fb a e * e * fb b e) (gramE a b) ∧
    Mom (fun e => fb a e * e⁻¹ * fb b e) (gramI a b) := by
  have hM := NM.lt_succ_self
  --> hM : NM < NM.succ
  have ha := a.2.trans hM
  --> ha : ↑a < NM.succ
  have hb := b.2.trans hM
  --> hb : ↑b < NM.succ
  have A := (P.m2 ha hb).sub (P.m2 ha hM)
  --> A : Mom (fun e => eb (↑a) e * eb (↑b) e - eb (↑a) e * eb NM e) (mom2 ↑a ↑b - mom2 (↑a) NM)
  have B := (P.m2 hM hb).sub (P.m2 hM hM)
  --> B : Mom (fun e => eb NM e * eb (↑b) e - eb NM e * eb NM e) (mom2 NM ↑b - mom2 NM NM)
  refine ⟨(A.sub B).congr (fun e _ => by unfold fb; ring) rfl,
    (((P.mE ha hb).sub (P.mE ha hM)).sub ((P.mE hM hb).sub (P.mE hM hM))).congr
      (fun e _ => by unfold fb; ring) rfl,
    ((A.mul (inv a)).sub (B.mul (inv NM))).congr (fun e he => ?_) rfl⟩
  --> e : ℝ;  he : 0 < e
  --> ⊢ fb (↑a) e * e⁻¹ * fb (↑b) e = inv ↑a * (eb (↑a) e * eb (↑b) e - eb (↑a) e * eb NM e) - inv NM * (eb NM e * eb (↑b) e - eb NM e * eb NM e)
  have h {a} (ha : a < NM + 1) : inv a * eb a e = (eb a e - 1) / e := by
    have := (P a ha).1
    --> this : 0 < par 8 a
    unfold inv eb
    --> ⊢ ((if a = 0 then 0 else -1 / par 8 a) * if a = 0 then 1 else par 8 a / (par 8 a + e)) = ((if a = 0 then 1 else par 8 a / (par 8 a + e)) - 1) / e
    split_ifs <;> field_simp <;> ring
  rw [fb, fb]
  --> ⊢ (eb (↑a) e - eb NM e) * e⁻¹ * (eb (↑b) e - eb NM e) = …
  linear_combination (eb b e - eb NM e) * (h hM - h ha)

end AIM

end

section -- A.Compare


/-! A long wire against the finite star of the certificate. -/

namespace AIM
open Finset Matrix Filter Topology Numerics
noncomputable section

variable {ι κ : Type} [Fintype ι] [DecidableEq ι] [Fintype κ] [DecidableEq κ]

theorem eta_pos : 0 < ETA := by unfold ETA; /-> ⊢ 0 < 1e-70 -/ norm_num

theorem eventually_pos {X : ℕ → ι → ι → ℝ} {Y : ι → ι → ℝ}
    (hY : Pos univ fun i j => Y i j - if i = j then ETA else 0)
    (h : ∀ i j, Tendsto (X · i j) atTop (𝓝 (Y i j))) :
    ∀ᶠ L in atTop, ∀ x : ι → ℝ, ETA / 2 * (x ⬝ᵥ x) ≤ ∑ i, ∑ j, x i * X L i j * x j := by
  have h1 := tendsto_finset_sum univ fun i _ => tendsto_finset_sum univ fun j _ =>
    ((h i j).const_sub (Y i j)).abs
  --> h1 : Tendsto (fun b => ∑ c, ∑ c_1, |Y c c_1 - X b c c_1|) atTop (𝓝 (∑ c, ∑ c_1, |Y c c_1 - Y c c_1|))
  simp only [sub_self, abs_zero, sum_const_zero] at h1
  --> h1 : Tendsto (fun b => ∑ c, ∑ c_1, |Y c c_1 - X b c c_1|) atTop (𝓝 0)
  filter_upwards [h1.eventually_lt_const (half_pos eta_pos)] with L hL x
  --> L : ℕ;  hL : ∑ c, ∑ c_1, |Y c c_1 - X L c c_1| < ETA / 2;  x : ι → ℝ
  have h2 (i) : x i * x i ≤ x ⬝ᵥ x := single_le_sum (fun i _ => mul_self_nonneg (x i)) (mem_univ i)
  have h3 : 0 ≤ x ⬝ᵥ x := sum_nonneg fun _ _ => mul_self_nonneg _
  have h4 (i j) : x i * Y i j * x j - x i * X L i j * x j ≤ |Y i j - X L i j| * (x ⬝ᵥ x) := by
    have : |x i * x j| ≤ x ⬝ᵥ x := by
      rw [abs_le]
      --> ⊢ -(x ⬝ᵥ x) ≤ x i * x j ∧ x i * x j ≤ x ⬝ᵥ x
      constructor <;> linarith [h2 i, h2 j, sq_nonneg (x i + x j), sq_nonneg (x i - x j)]
    grw [← this, ← abs_mul, ← le_abs_self]
    --> ⊢ x i * Y i j * x j - x i * X L i j * x j ≤ (Y i j - X L i j) * (x i * x j)
    linarith
  have h5 := sum_le_sum (s := univ) fun i _ => sum_le_sum (s := univ) fun j _ => h4 i j
  --> h5 : ∑ i, ∑ i_1, (x i * Y i i_1 * x i_1 - x i * X L i i_1 * x i_1) ≤ ∑ i, ∑ i_1, |Y i i_1 - X L i i_1| * x ⬝ᵥ x
  simp only [sum_sub_distrib, ← Finset.sum_mul] at h5
  --> h5 : ∑ x_1, ∑ x_2, x x_1 * Y x_1 x_2 * x x_2 - ∑ x_1, ∑ x_2, x x_1 * X L x_1 x_2 * x x_2 ≤ (∑ i, ∑ i_1, |Y i i_1 - X L i i_1|) * x ⬝ᵥ x
  have h6 : ETA * (x ⬝ᵥ x) ≤ _ := hY.strict x
  --> h6 : ETA * x ⬝ᵥ x ≤ ∑ i, ∑ j, x i * Y i j * x j
  nlinarith

theorem eta_nonneg (x : ι → ℝ) : 0 ≤ ETA / 2 * (x ⬝ᵥ x) :=
  mul_nonneg (half_pos eta_pos).le (sum_nonneg fun _ _ => mul_self_nonneg _)

def wsq (a x : ι → ℝ) : ℝ := ∑ i, a i * x i ^ 2

theorem quad_diag (a x : ι → ℝ) : x ⬝ᵥ diagonal a *ᵥ x = wsq a x :=
  sum_congr rfl fun i _ => by rw [mulVec_diagonal]; /-> ⊢ x i * (a i * x i) = a i * x i ^ 2 -/ ring

theorem quad_conj (T : Matrix ι κ ℝ) (a x) : x ⬝ᵥ (Tᵀ * diagonal a * T) *ᵥ x = wsq a (T *ᵥ x) := by
  rw [← mulVec_mulVec, ← mulVec_mulVec, dotProduct_mulVec, vecMul_transpose, quad_diag]

theorem wsq_dual {J : Matrix ι κ ℝ} {a : ι → ℝ} {b : κ → ℝ} (ha : ∀ i, 0 < a i) (hb : ∀ k, 0 < b k)
    (h : ∀ x, wsq a⁻¹ (J *ᵥ x) ≤ wsq b⁻¹ x) (y) : wsq b (Jᵀ *ᵥ y) ≤ wsq a y := by
  have h1 : wsq b⁻¹ (b * Jᵀ *ᵥ y) = wsq b (Jᵀ *ᵥ y) :=
    sum_congr rfl fun k _ => by have := hb k; simp; /-> k : κ;  x✝ : k ∈ univ;  this : 0 < b k  ⊢ (b k)⁻¹ * (b k * (Jᵀ *ᵥ y) k) ^ 2 = b k * (Jᵀ *ᵥ y) k ^ 2 -/ field_simp
  have h2 : y ⬝ᵥ J *ᵥ (b * Jᵀ *ᵥ y) = wsq b (Jᵀ *ᵥ y) := by
    rw [dotProduct_mulVec, mulVec_transpose]
    --> ⊢ y ᵥ* J ⬝ᵥ (b * y ᵥ* J) = wsq b (y ᵥ* J)
    exact sum_congr rfl fun k _ => by simp; /-> k : κ;  x✝ : k ∈ univ  ⊢ (y ᵥ* J) k * (b k * (y ᵥ* J) k) = b k * (y ᵥ* J) k ^ 2 -/ ring
  have h3 (z) : 2 * (y ⬝ᵥ z) ≤ wsq a y + wsq a⁻¹ z := by
    rw [wsq, wsq, dotProduct, Finset.mul_sum, ← sum_add_distrib]
    --> ⊢ ∑ i, 2 * (y i * z i) ≤ ∑ x, (a x * y x ^ 2 + a⁻¹ x * z x ^ 2)
    refine sum_le_sum fun i _ => ?_
    --> i : ι;  x✝ : i ∈ univ  ⊢ 2 * (y i * z i) ≤ a i * y i ^ 2 + a⁻¹ i * z i ^ 2
    have := ha i
    --> this : 0 < a i
    rw [Pi.inv_apply]
    --> ⊢ 2 * (y i * z i) ≤ a i * y i ^ 2 + (a i)⁻¹ * z i ^ 2
    field_simp
    --> ⊢ 2 * y i * z i * a i ≤ y i ^ 2 * a i ^ 2 + z i ^ 2
    linarith [sq_nonneg (a i * y i - z i)]
  linarith [h (b * Jᵀ *ᵥ y), h3 (J *ᵥ (b * Jᵀ *ᵥ y))]

theorem contraction {J : Matrix ι κ ℝ} (h : ∀ x, wsq 1 (J *ᵥ x) ≤ wsq 1 x) :
    (1 - Jᵀ * J).PosSemidef := by
  refine psd_iff.2 ⟨by simp, fun x => ?_⟩
  --> x : κ → ℝ  ⊢ 0 ≤ x ⬝ᵥ (1 - Jᵀ * J) *ᵥ x
  have := h x
  --> this : wsq 1 (J *ᵥ x) ≤ wsq 1 x
  rw [← quad_conj, ← quad_diag] at this
  --> this : x ⬝ᵥ (Jᵀ * diagonal 1 * J) *ᵥ x ≤ x ⬝ᵥ diagonal 1 *ᵥ x
  simpa [sub_mulVec] using this

def UU : Matrix (Fin NM) (Fin NM) ℝ := of fun k j => uu k j
def FF (L : ℕ) : Matrix (Fin (L / 2)) (Fin NM) ℝ := of fun k j => cpl L k * fb j (band L k)
def excess (w : ℝ → ℝ) (L : ℕ) : Matrix (Fin NM) (Fin NM) ℝ :=
  UUᵀ * diagonal (fun k : Fin NM => w (par 9 k)) * UU -
    (FF L)ᵀ * diagonal (fun k : Fin (L / 2) => w (band L k)) * FF L

theorem excess_quad (w L x) : x ⬝ᵥ excess w L *ᵥ x = wsq (fun k : Fin NM => w (par 9 k)) (UU *ᵥ x) -
    wsq (fun k : Fin (L / 2) => w (band L k)) (FF L *ᵥ x) := by
  rw [excess, sub_mulVec, dotProduct_sub, quad_conj, quad_conj]

theorem excess_lim {w : ℝ → ℝ} {i j : Fin NM} {x} (h : Mom (fun e => fb i e * w e * fb j e) x) :
    Tendsto (excess w · i j) atTop (𝓝 (∑ k ∈ range NM, uu k i * w (par 9 k) * uu k j - x)) := by
  refine (Tendsto.const_sub _ h).congr fun L => ?_
  --> L : ℕ  ⊢ … - ∑ k, cpl L ↑k ^ 2 * (fun e => fb (↑i) e * w e * fb (↑j) e) (band L ↑k) = excess w L i j
  rw [sum_range, excess, Matrix.sub_apply, mul_apply, mul_apply]
  --> ⊢ ∑ i_1, uu ↑i_1 ↑i * w (par 9 ↑i_1) * uu ↑i_1 ↑j - … = ∑ j_1, (UUᵀ * diagonal fun k => w (par 9 ↑k)) i j_1 * UU j_1 j - ∑ j_1, ((FF L)ᵀ * diagonal fun k => w (band L ↑k)) i j_1 * FF L j_1 j
  congr 2 with k <;> simp [UU, FF]
  --> k : Fin (L / 2)
  --> ⊢ cpl L ↑k ^ 2 * (fb (↑i) (band L ↑k) * w (band L ↑k) * fb (↑j) (band L ↑k)) = cpl L ↑k * fb (↑i) (band L ↑k) * w (band L ↑k) * (cpl L ↑k * fb (↑j) (band L ↑k))
  ring

theorem excess_pos {w : ℝ → ℝ} {G : ℕ → ℕ → ℝ}
    (h : ∀ i j : Fin NM, Mom (fun e => fb i e * w e * fb j e) (G i j))
    (h1 : Pos (range NM) fun i j => ∑ k ∈ range NM, uu k i * w (par 9 k) * uu k j - G i j -
      if i = j then ETA else 0) :
    ∀ᶠ L in atTop, ∀ x, ETA / 2 * (x ⬝ᵥ x) ≤ x ⬝ᵥ excess w L *ᵥ x := by
  simp only [quad_eq]
  --> ⊢ ∀ᶠ (L : ℕ) in atTop, ∀ (x : Fin NM → ℝ), ETA / 2 * x ⬝ᵥ x ≤ ∑ i, ∑ j, x i * excess w L i j * x j
  exact eventually_pos (by simpa only [Fin.val_inj] using h1.fin) fun i j => excess_lim (h i j)

structure Star : Prop where
  pos : 0 < NM
  poles : Poles
  node : ∀ k, k < NM → 0 < par 9 k
  gram : Pos (range NM) fun i j =>
    ∑ k ∈ range NM, uu k i * uu k j - Numerics.gram i j - if i = j then ETA else 0

theorem Star.iso (S : Star) : ∀ᶠ L in atTop, ∃ J : Matrix (Fin (L / 2)) (Fin NM) ℝ,
    J * UU = FF L ∧ (∀ y, ∃ x, UU *ᵥ x = y) ∧ ∀ y, wsq 1 (J *ᵥ y) ≤ wsq 1 y := by
  filter_upwards [excess_pos (fun i j => (S.poles.grams i j).1) (by simpa using S.gram)] with L h
  --> L : ℕ;  h : ∀ (x : Fin NM → ℝ), ETA / 2 * x ⬝ᵥ x ≤ x ⬝ᵥ excess (fun e => 1) L *ᵥ x
  simp only [excess_quad] at h
  --> h : ∀ (x : Fin NM → ℝ), ETA / 2 * x ⬝ᵥ x ≤ wsq (fun k => 1) (UU *ᵥ x) - wsq (fun k => 1) (FF L *ᵥ x)
  obtain ⟨Y, h1, h2⟩ := exists_inv (X := UU) (half_pos eta_pos) fun x hx =>
    (h x).trans (by simp [hx, wsq]; /-> x : Fin NM → ℝ;  hx : UU *ᵥ x = 0  ⊢ 0 ≤ ∑ x_1, (FF L *ᵥ x) x_1 ^ 2 -/ positivity)
  --> Y : Matrix (Fin NM) (Fin NM) ℝ;  h1 : UU * Y = 1;  h2 : Y * UU = 1
  refine ⟨FF L * Y, by simp [Matrix.mul_assoc, h2], fun y => ⟨Y *ᵥ y, by simp [h1]⟩, fun y => ?_⟩
  --> y : Fin NM → ℝ  ⊢ wsq 1 ((FF L * Y) *ᵥ y) ≤ wsq 1 y
  simpa [h1, Pi.one_def] using (eta_nonneg _).trans (h (Y *ᵥ y))

def CAch (E : ℝ) : Prop := HAch (fun k : Fin NM => 3 / 5 * par 10 k) (diagonal fun k => par 9 k) E

theorem Star.lower (S : Star) {b C : ℝ} (hI : Pos (range NM) fun i j =>
      ∑ k ∈ range NM, uu k i / par 9 k * uu k j - gramI i j - if i = j then ETA else 0)
    (hv : ∀ k, k < NM → par 10 k = uu k 0) (H : ∀ E, CAch E → C ≤ E)
    (hb : b + 4 * √(9 / 25 * (2 * mom2 NM NM)) < C + 1) : Lower b := by
  refine le_limsup_of_frequently_le (Eventually.frequently ?_)
    (isBoundedUnder_of ⟨4, fun L => le_of_abs_le (binding_bdd L)⟩)
  --> ⊢ ∀ᶠ (x : ℕ) in atTop, b ≤ Problem.groundEnergy x (3 / 5) - Problem.groundEnergy x 0
  have lim := ((((Tendsto.const_mul 2 (S.poles.m2 NM.lt_succ_self NM.lt_succ_self)).const_mul
    (9 / 25)).sqrt.add (tendsto_step 2).sqrt).const_mul 4).const_add b
  --> lim : Tendsto (fun x => b + 4 * (√(9 / 25 * (2 * ∑ k, cpl x ↑k ^ 2 * (fun e => eb NM e * eb NM e) (band x ↑k))) + √(2 / (↑x + 1)))) atTop (𝓝 (b + 4 * (√(9 / 25 * (2 * mom2 NM NM)) + √0)))
  rw [Real.sqrt_zero, add_zero] at lim
  --> lim : Tendsto … atTop (𝓝 (b + 4 * √(9 / 25 * (2 * mom2 NM NM))))
  filter_upwards [S.iso, lim.eventually_lt_const hb, excess_pos (fun i j => (S.poles.grams i j).2.2)
    (by simpa only [div_eq_mul_inv] using hI)] with L ⟨J, h1, h2, h3⟩ h4 h5
  --> L : ℕ;  J : Matrix (Fin (L / 2)) (Fin NM) ℝ;  h1 : J * UU = FF L
  --> h2 : ∀ (y : Fin NM → ℝ), ∃ x, UU *ᵥ x = y;  h3 : ∀ (y : Fin NM → ℝ), wsq 1 (J *ᵥ y) ≤ wsq 1 y
  --> h4 : b + 4 * (√(9 / 25 * (2 * ∑ k, cpl L ↑k ^ 2 * (eb NM (band L ↑k) * eb NM (band L ↑k)))) + √(2 / (↑L + 1))) < C + 1
  --> h5 : ∀ (x : Fin NM → ℝ), ETA / 2 * x ⬝ᵥ x ≤ x ⬝ᵥ excess Inv.inv L *ᵥ x
  --> ⊢ b ≤ Problem.groundEnergy L (3 / 5) - Problem.groundEnergy L 0
  generalize he : √(9 / 25 * (2 * _)) = e at h4
  --> e : ℝ;  he : √(9 / 25 * (2 * ∑ k, cpl L ↑k ^ 2 * (eb NM (band L ↑k) * eb NM (band L ↑k)))) = e
  --> h4 : b + 4 * (e + √(2 / (↑L + 1))) < C + 1
  refine le_trans (by rw [amp]; linarith) (le_binding (C := C - 4 * e) fun E hE => ?_)
  --> E : ℝ;  hE : WAch L (3 / 5) E  ⊢ C - 4 * e ≤ E
  rw [sub_le_iff_le_add]
  --> ⊢ C ≤ E + 4 * e
  refine H _ (HAch.contract Jᵀ (((HAch.perturb hE fun k => 3 / 5 * FF L k ⟨0, S.pos⟩).mono _ _ 0
    fun t y => ?_).le ?_) (contraction h3))
  --> t : ℝ;  y : Fin (L / 2) → ℝ
  --> ⊢ 0 ≤ 0 * t ^ 2 + 2 * t * ((fun k => 3 / 5 * FF L k ⟨0, ⋯⟩) - (fun k => 3 / 5 * par 10 ↑k) ᵥ* Jᵀ) ⬝ᵥ y + y ⬝ᵥ ((diagonal fun k => band L ↑k) - (Jᵀᵀ * diagonal fun k => par 9 ↑k) * Jᵀ) *ᵥ y
  · have : (fun k : Fin NM => 3 / 5 * par 10 k) ᵥ* Jᵀ = fun k => 3 / 5 * FF L k ⟨0, S.pos⟩ := by
      ext k
      --> k : Fin (L / 2)  ⊢ ((fun k => 3 / 5 * par 10 ↑k) ᵥ* Jᵀ) k = 3 / 5 * FF L k ⟨0, ⋯⟩
      rw [← h1, mul_apply, Finset.mul_sum, vecMul, dotProduct]
      --> ⊢ ∑ i, 3 / 5 * par 10 ↑i * Jᵀ i k = ∑ i, 3 / 5 * (J k i * UU i ⟨0, ⋯⟩)
      exact sum_congr rfl fun j _ => by simp [hv, UU]; /-> j : Fin NM;  x✝ : j ∈ univ  ⊢ 3 / 5 * uu (↑j) 0 * J k j = 3 / 5 * (J k j * uu (↑j) 0) -/ ring
    simp only [this, sub_self, zero_dotProduct, zero_mul, mul_zero, zero_add, sub_mulVec,
      dotProduct_sub, quad_conj, quad_diag, sub_nonneg]
    --> ⊢ wsq (fun k => par 9 ↑k) (Jᵀ *ᵥ y) ≤ wsq (fun k => band L ↑k) y
    refine wsq_dual band_pos (fun k : Fin NM => S.node k k.2) (fun y => ?_) y
    --> y : Fin NM → ℝ  ⊢ wsq (fun i => band L ↑i)⁻¹ (J *ᵥ y) ≤ wsq (fun k => par 9 ↑k)⁻¹ y
    obtain ⟨x, rfl⟩ := h2 y
    --> y : Fin (L / 2) → ℝ;  x : Fin NM → ℝ
    --> ⊢ wsq (fun i => band L ↑i)⁻¹ (J *ᵥ UU *ᵥ x) ≤ wsq (fun k => par 9 ↑k)⁻¹ (UU *ᵥ x)
    rw [mulVec_mulVec, h1, ← sub_nonneg]
    --> ⊢ 0 ≤ wsq (fun k => par 9 ↑k)⁻¹ (UU *ᵥ x) - wsq (fun i => band L ↑i)⁻¹ (FF L *ᵥ x)
    exact ((eta_nonneg _).trans (h5 x)).trans_eq (excess_quad _ _ _)
  --> ⊢ E + 4 * √(2 * ∑ i, (3 / 5 * FF L i ⟨0, ⋯⟩ - 3 / 5 * cpl L ↑i) ^ 2) + 2 * 0 ≤ E + 4 * e
  · rw [← he, mul_zero, add_zero]
    --> ⊢ … ≤ E + 4 * √(9 / 25 * (2 * ∑ k, cpl L ↑k ^ 2 * (eb NM (band L ↑k) * eb NM (band L ↑k))))
    gcongr _ + _ * √?_
    --> ⊢ 2 * … ≤ 9 / 25 * …
    simp only [Finset.mul_sum]
    --> ⊢ ∑ i, 2 * … ≤ ∑ i, 9 / 25 * (2 * (cpl L ↑i ^ 2 * (eb NM (band L ↑i) * eb NM (band L ↑i))))
    refine sum_le_sum fun k _ => ?_
    --> k : Fin (L / 2);  x✝ : k ∈ univ
    --> ⊢ 2 * (3 / 5 * FF L k ⟨0, ⋯⟩ - 3 / 5 * cpl L ↑k) ^ 2 ≤ 9 / 25 * (2 * (cpl L ↑k ^ 2 * (eb NM (band L ↑k) * eb NM (band L ↑k))))
    simp only [FF, of_apply, fb, show ∀ e, eb 0 e = 1 from fun _ => if_pos rfl]
    --> ⊢ 2 * (3 / 5 * (cpl L ↑k * (1 - eb NM (band L ↑k))) - 3 / 5 * cpl L ↑k) ^ 2 ≤ …
    linarith

theorem Star.upper (S : Star) {b E : ℝ}
    (hE : Pos (range (NM + 1)) fun i j => border i j - if i = j then ETA else 0)
    (H : CAch E) (hb : E + 2 * border 0 0 + 1 ≤ b) : Upper b := by
  refine limsup_le_of_le (isCoboundedUnder_le_of_le _ fun L => neg_le_of_abs_le (binding_bdd L)) ?_
  --> ⊢ ∀ᶠ (n : ℕ) in atTop, Problem.groundEnergy n (3 / 5) - Problem.groundEnergy n 0 ≤ b
  have h0 : Pos univ fun i j : Option (Fin NM) => border ((finSuccEquiv NM).symm i)
      ((finSuccEquiv NM).symm j) - if i = j then ETA else 0 := fun x => by
    --> x : Option (Fin NM) → ℝ
    --> ⊢ 0 ≤ ∑ i, ∑ j, x i * (fun i j => border ↑((finSuccEquiv NM).symm i) ↑((finSuccEquiv NM).symm j) - if i = j then ETA else 0) i j * x j
    simpa only [← (finSuccEquiv NM).sum_comp, Equiv.symm_apply_apply, Fin.val_inj,
      Equiv.apply_eq_iff_eq] using hE.fin fun i => x (finSuccEquiv NM i)
  have h5 := eventually_pos h0 (X := fun L => bord (border 0 0) ((fun k : Fin NM => 3 / 5 * par 10 k)
      ᵥ* UU - (fun k : Fin (L / 2) => 3 / 5 * cpl L k) ᵥ* FF L |> ((2 : ℝ) • ·)) (excess id L) |>
        fun X i j => if i ≠ none ∧ j = none then 0 else X i j) <| by
    --> ⊢ ∀ (i j : Option (Fin NM)), Tendsto (fun x => (fun X i j => if i ≠ none ∧ j = none then 0 else X i j) (bord (border 0 0) ((fun x => 2 • x) ((fun k => 3 / 5 * par 10 ↑k) ᵥ* UU - (fun k => 3 / 5 * cpl x ↑k) ᵥ* FF x)) (excess id x)) i j) atTop (𝓝 (border ↑((finSuccEquiv NM).symm i) ↑((finSuccEquiv NM).symm j)))
    rintro (_ | i) (_ | j)
    --> ⊢ Tendsto (fun x => … … none none) atTop (𝓝 (border ↑((finSuccEquiv NM).symm none) ↑((finSuccEquiv NM).symm none)))
    · simp
    --> j : Fin NM
    --> ⊢ Tendsto (fun x => … … none (some j)) atTop (𝓝 (border ↑((finSuccEquiv NM).symm none) ↑((finSuccEquiv NM).symm (some j))))
    · convert (Tendsto.const_sub (∑ k ∈ range NM, uu k j * par 10 k) ((S.poles.m1
        (j.2.trans NM.lt_succ_self)).sub (S.poles.m1 NM.lt_succ_self))).const_mul (6 / 5) using 2
      --> x✝ : ℕ
      --> ⊢ … (bord (border 0 0) ((fun x => 2 • x) ((fun k => 3 / 5 * par 10 ↑k) ᵥ* UU - (fun k => 3 / 5 * cpl x✝ ↑k) ᵥ* FF x✝)) (excess id x✝)) none (some j) = 6 / 5 * (∑ k ∈ range NM, uu k ↑j * par 10 k - ∑ k, cpl x✝ ↑k ^ 2 * (fun e => eb (↑j) e - eb NM e) (band x✝ ↑k))
      · simp [vecMul, dotProduct, sum_range, mul_sub, Finset.mul_sum, UU, FF, fb, -sum_sub_distrib]
        --> ⊢ ∑ i, 2 * (3 / 5 * par 10 ↑i * uu ↑i ↑j) - ∑ x, (2 * (3 / 5 * cpl x✝ ↑x * (cpl x✝ ↑x * eb (↑j) (band x✝ ↑x))) - 2 * (3 / 5 * cpl x✝ ↑x * (cpl x✝ ↑x * eb NM (band x✝ ↑x)))) = ∑ i, 6 / 5 * (uu ↑i ↑j * par 10 ↑i) - ∑ x, (6 / 5 * (cpl x✝ ↑x ^ 2 * eb (↑j) (band x✝ ↑x)) - 6 / 5 * (cpl x✝ ↑x ^ 2 * eb NM (band x✝ ↑x)))
        congr 2 with k <;> ring
      --> ⊢ border ↑((finSuccEquiv NM).symm none) ↑((finSuccEquiv NM).symm (some j)) = 6 / 5 * (∑ k ∈ range NM, uu k ↑j * par 10 k - (mom ↑j - mom NM))
      · simp [border]
    --> i : Fin NM
    --> ⊢ Tendsto (fun x => … … (some i) none) atTop (𝓝 (border ↑((finSuccEquiv NM).symm (some i)) ↑((finSuccEquiv NM).symm none)))
    · simp [border]
    --> i j : Fin NM
    --> ⊢ Tendsto (fun x => … … (some i) (some j)) atTop (𝓝 (border ↑((finSuccEquiv NM).symm (some i)) ↑((finSuccEquiv NM).symm (some j))))
    · simpa [border] using excess_lim (w := id) (S.poles.grams i j).2.1
  --> h5 : ∀ᶠ (L : ℕ) in atTop, ∀ (x : Option (Fin NM) → ℝ), ETA / 2 * x ⬝ᵥ x ≤ ∑ i, ∑ j, x i * (fun X i j => if i ≠ none ∧ j = none then 0 else X i j) (bord (border 0 0) ((fun x => 2 • x) ((fun k => 3 / 5 * par 10 ↑k) ᵥ* UU - (fun k => 3 / 5 * cpl L ↑k) ᵥ* FF L)) (excess id L)) i j * x j
  filter_upwards [S.iso, h5] with L ⟨J, h1, h2, h3⟩ h5
  --> L : ℕ;  J : Matrix (Fin (L / 2)) (Fin NM) ℝ;  h1 : J * UU = FF L
  --> h2 : ∀ (y : Fin NM → ℝ), ∃ x, UU *ᵥ x = y;  h3 : ∀ (y : Fin NM → ℝ), wsq 1 (J *ᵥ y) ≤ wsq 1 y
  --> h5 : ∀ (x : Option (Fin NM) → ℝ), ETA / 2 * x ⬝ᵥ x ≤ ∑ i, ∑ j, (x i * if i ≠ none ∧ j = none then 0 else bord (border 0 0) (2 • …) (excess id L) i j) * x j
  --> ⊢ Problem.groundEnergy L (3 / 5) - Problem.groundEnergy L 0 ≤ b
  refine (binding_le (HAch.contract J (HAch.mono H _ _ _ fun t y => ?_) (contraction (J := Jᵀ)
    (wsq_dual (by simp) (by simp) (by simpa using h3))))).trans hb
  --> t : ℝ;  y : Fin NM → ℝ
  --> ⊢ 0 ≤ border 0 0 * t ^ 2 + 2 * t * ((fun k => 3 / 5 * par 10 ↑k) - (fun k => 3 / 5 * cpl L ↑k) ᵥ* J) ⬝ᵥ y + y ⬝ᵥ ((diagonal fun k => par 9 ↑k) - (Jᵀ * diagonal fun k => band L ↑k) * J) *ᵥ y
  obtain ⟨x, rfl⟩ := h2 y
  --> x : Fin NM → ℝ  ⊢ 0 ≤ border 0 0 * t ^ 2 + 2 * t * … ⬝ᵥ UU *ᵥ x + UU *ᵥ x ⬝ᵥ … *ᵥ UU *ᵥ x
  have h6 := excess_quad id L x
  --> h6 : x ⬝ᵥ excess id L *ᵥ x = wsq (fun k => id (par 9 ↑k)) (UU *ᵥ x) - wsq (fun k => id (band L ↑k)) (FF L *ᵥ x)
  rw [sub_mulVec, dotProduct_sub, quad_conj, quad_diag, mulVec_mulVec, dotProduct_mulVec,
    sub_vecMul, vecMul_vecMul, h1]
  --> ⊢ 0 ≤ border 0 0 * t ^ 2 + 2 * t * ((fun k => 3 / 5 * par 10 ↑k) ᵥ* UU - (fun k => 3 / 5 * cpl L ↑k) ᵥ* FF L) ⬝ᵥ x + (wsq (fun k => par 9 ↑k) (UU *ᵥ x) - wsq (fun k => band L ↑k) (FF L *ᵥ x))
  refine ((eta_nonneg _).trans (h5 fun i => Option.elim i t x)).trans_eq ?_
  --> ⊢ ∑ i, ∑ j, (i.elim t x * if i ≠ none ∧ j = none then 0 else bord (border 0 0) (2 • …) (excess id L) i j) * j.elim t x = border 0 0 * t ^ 2 + 2 * t * ((fun k => 3 / 5 * par 10 ↑k) ᵥ* UU - (fun k => 3 / 5 * cpl L ↑k) ᵥ* FF L) ⬝ᵥ x + …
  generalize _ ᵥ* UU - _ = r
  --> r : Fin NM → ℝ
  --> ⊢ ∑ i, ∑ j, (i.elim t x * if i ≠ none ∧ j = none then 0 else bord (border 0 0) (2 • r) (excess id L) i j) * j.elim t x = border 0 0 * t ^ 2 + 2 * t * r ⬝ᵥ x + …
  simp only [id, quad_eq] at h6
  --> h6 : ∑ i, ∑ j, x i * excess id L i j * x j = wsq (fun k => par 9 ↑k) (UU *ᵥ x) - wsq (fun k => band L ↑k) (FF L *ᵥ x)
  simp [h6, dotProduct, Finset.mul_sum]
  --> ⊢ t * border 0 0 * t + ∑ i, t * (2 * r i) * x i = border 0 0 * t ^ 2 + ∑ i, 2 * t * (r i * x i)
  exact congrArg₂ _ (by ring) (sum_congr rfl fun _ _ => by ring)

end
end AIM

end

section -- A.Coef


/-! Sectors, and the recoupling coefficients of one site. -/

namespace AIM
open Numerics

abbrev Sec := Fin 256

def KN : Fin 6 → Sec := ![0, 0, 255, 241, 1, 15]
def SN : Fin 4 → Sec := ![0, 240, 255, 241]
def AD : Fin 6 → Fin 6 := ![0, 1, 4, 5, 2, 3]
def odd : Fin 4 → Fin 6 := ![2, 3, 4, 5]
def dk : Fin 6 → ℤ := ![0, 0, -1, 1, 1, -1]
def ds : Fin 4 → ℤ := ![0, 0, -1, 1]

/-- The dimension of the spin multiplets of a sector. -/
def mult (q : Sec) : ℝ := (q.1 % 16 : ℕ)

def Inner (q : Sec) : Prop := 0 < q.1 % 16 ∧ q.1 % 16 < 15

theorem KN_zero : KN 0 = 0 := rfl
theorem KN_one : KN 1 = 0 := rfl
theorem AD_AD : ∀ d, AD (AD d) = d := by decide
theorem KN_AD : ∀ d, KN (AD d) = -KN d := by decide

theorem mult_add {q k : Sec} {z : ℤ} (h : Inner q ∨ Inner (q + k))
    (hz : (k.1 - z) % 16 = 0 ∧ -1 ≤ z ∧ z ≤ 1) : mult (q + k) = mult q + z := by
  have : (((q + k).1 % 16 : ℕ) : ℤ) = (q.1 % 16 : ℕ) + z := by
    simp only [Inner, Fin.val_add] at *
    --> h : 0 < ↑q % 16 ∧ ↑q % 16 < 15 ∨ 0 < (↑q + ↑k) % 256 % 16 ∧ (↑q + ↑k) % 256 % 16 < 15
    --> ⊢ ↑((↑q + ↑k) % 256 % 16) = ↑(↑q % 16) + z
    omega
  simpa only [mult, Int.cast_add, Int.cast_natCast] using congrArg (Int.cast (R := ℝ)) this

theorem mult_KN {q d} (h : Inner q ∨ Inner (q + KN d)) : mult (q + KN d) = mult q + dk d :=
  mult_add h (by clear h; revert d; /-> ⊢ ∀ {d : Fin 6}, (↑↑(KN d) - dk d) % 16 = 0 ∧ -1 ≤ dk d ∧ dk d ≤ 1 -/ decide)

theorem mult_SN {q s} (h : Inner q ∨ Inner (q + SN s)) : mult (q + SN s) = mult q + ds s :=
  mult_add h (by clear h; revert s; /-> ⊢ ∀ {s : Fin 4}, (↑↑(SN s) - ds s) % 16 = 0 ∧ -1 ≤ ds s ∧ ds s ≤ 1 -/ decide)

theorem sum_odd (f : Fin 6 → ℝ) : ∑ d, f d = f 0 + f 1 + ∑ k, f (odd k) := by
  simp [Fin.sum_univ_succ, odd, add_assoc]

structure Par where
  (t α β e U sh : ℝ)

noncomputable def PP (m : ℕ) : Par :=
  ⟨par 0 m, par 1 m, par 2 m, par 3 m, if m = 0 then 3 else 0, par 4 m⟩

noncomputable def cf (P : Par) (D : ℝ) (r : Fin 6) (p : Fin 4) (d : Fin 6) (s : Fin 4) : ℝ :=
  if d.1 < 2 ∧ r.1 < 2 then
    if p.1 = s then wt D s * if d.1 = r then 1 else if d.1 = 0 then
      (if s.1 = 0 then 0 else if s.1 = 1 then 2 * P.e + P.U else P.e) - P.sh else 0 else 0
  else if r.1 = 1 then P.t * coefT D (100 * d + 10 * p + s)
  else if d.1 = 0 then P.β * coefB (100 * r + 10 * p + s)
  else P.α * if d.1 = r ∧ p.1 = s ∧ s.1 < 2 then 1 else coefA D (1000 * d + 100 * r + 10 * p + s)

theorem all4 {P : Fin 4 → Prop} (h0 : P 0) (h1 : P 1) (h2 : P 2) (h3 : P 3) : ∀ i, P i := by
  intro i; /-> i : Fin 4 -/ fin_cases i <;> with_reducible simpa

theorem all6 {P : Fin 6 → Prop} (h0 : P 0) (h1 : P 1) (h2 : P 2) (h3 : P 3) (h4 : P 4) (h5 : P 5) :
    ∀ i, P i := by
  intro i; /-> i : Fin 6 -/ fin_cases i <;> with_reducible simpa

macro "eval_cf" : tactic => `(tactic| simp only [cf, wt, coefT, coefB, coefA, Fin.coe_ofNat_eq_mod,
  Nat.reduceMod, Nat.reduceMul, Nat.reduceAdd, Nat.reduceLT, Nat.reduceEqDiff, ↓reduceIte,
  and_true, and_false, or_true, or_false])

theorem cf_link (P D) : ∀ r p d s, SN p + KN d = KN r + SN s ∨ cf P D r p d s = 0 := by
  apply all6 <;> apply all4 <;> apply all6 <;> apply all4 <;>
    first | exact .inl (by decide) | (right; eval_cf <;> exact mul_zero _)

theorem cf_symm (P D) : ∀ r p d s, cf P (D + dk r) (AD r) s (AD d) p = cf P D r p d s := by
  apply all6 <;> apply all4 <;> apply all6 <;> simp only [AD, dk, Matrix.cons_val] <;>
    apply all4 <;> eval_cf <;> push_cast <;> ring

/-- The part of a site's Hamiltonian that couples to the rest, shifted by `k`. -/
def Par.link (P : Par) (k : ℝ) : Par := ⟨0, P.α, P.β, 0, 0, -k⟩

theorem cf_split (P D k) (r p d s) : cf P D r p d s = (if d = 1 then 0 else cf (P.link k) D r p d s) +
    if r = 1 then cf P D 1 p d s - k * cf P D 0 p d s else 0 := by
  revert r p d s
  --> ⊢ ∀ (r : Fin 6) (p : Fin 4) (d : Fin 6) (s : Fin 4), …
  apply all6 <;> apply all4 <;> apply all6 <;> simp only [Fin.reduceEq, ↓reduceIte, Par.link] <;>
    apply all4 <;> eval_cf <;> ring

end AIM

end

section -- A.Form



/-! The quadratic form of a block, and how it changes with a change of basis. -/

namespace AIM
open Finset
noncomputable section

variable {V : Type} [AddCommGroup V] [Module ℝ V] [Hil V] {α : Type}

def pair (n k : ℕ) (X : ℕ → ℕ → ℝ) (v w : ℕ → V) : ℝ :=
  ∑ i ∈ range n, ∑ j ∈ range k, X i j * ⟪v i, w j⟫

section
variable {n k m : ℕ} {X Y A : ℕ → ℕ → ℝ} {v w : ℕ → V} {s : Finset α}

theorem pair_congr (h : ∀ i < n, ∀ j < k, X i j = Y i j) : pair n k X v w = pair n k Y v w :=
  sum_congr rfl fun i hi => sum_congr rfl fun j hj => by rw [h i (mem_range.1 hi) j (mem_range.1 hj)]

theorem pair_expand (c : α → ℝ) (Y : α → ℕ → ℕ → ℝ) (v' w' : α → ℕ → V)
    (h : ∀ i j, X i j * ⟪v i, w j⟫ = ∑ a ∈ s, c a * (Y a i j * ⟪v' a i, w' a j⟫)) :
    pair n k X v w = ∑ a ∈ s, c a * pair n k (Y a) (v' a) (w' a) := by
  simp only [pair, h, mul_sum, sum_comm (s := s)]

theorem pair_sum_left (v : α → ℕ → V) :
    pair n k X (fun i => ∑ a ∈ s, v a i) w = ∑ a ∈ s, pair n k X (v a) w := by
  simp only [pair, sum_ip, mul_sum, sum_comm (s := s)]

theorem pair_sum_right (w : α → ℕ → V) :
    pair n k X v (fun i => ∑ a ∈ s, w a i) = ∑ a ∈ s, pair n k X v (w a) := by
  simp only [pair, ip_sum, mul_sum, sum_comm (s := s)]

theorem pair_sum (X : α → ℕ → ℕ → ℝ) :
    pair n k (fun i j => ∑ a ∈ s, X a i j) v w = ∑ a ∈ s, pair n k (X a) v w := by
  simp only [pair, sum_mul, sum_comm (s := s)]

theorem pair_mul (c : ℝ) : pair n k (fun i j => c * X i j) v w = c * pair n k X v w := by
  simp only [pair, mul_sum, mul_assoc]

theorem pair_add : pair n k (fun i j => X i j + Y i j) v w = pair n k X v w + pair n k Y v w := by
  simp only [pair, add_mul, sum_add_distrib]

theorem pair_sub : pair n k (fun i j => X i j - Y i j) v w = pair n k X v w - pair n k Y v w := by
  simp only [pair, sub_mul, sum_sub_distrib]

theorem pair_zero : (∀ k, pair n k (fun _ _ => 0) v w = 0) ∧
    ∀ X, pair 0 n X v w = 0 ∧ pair n 0 X v w = 0 := by
  simp [pair]

theorem pair_ite (P : Prop) [Decidable P] :
    pair n k (fun i j => if P then X i j else 0) v w = if P then pair n k X v w else 0 := by
  split_ifs <;> simp [pair]

theorem pair_smul_left (c : ℝ) : pair n k X (fun i => c • v i) w = c * pair n k X v w := by
  simp only [pair, mul_sum, smul_ip, mul_left_comm]

theorem pair_smul_right (c : ℝ) : pair n k X v (fun i => c • w i) = c * pair n k X v w := by
  simp only [pair, mul_sum, ip_smul, mul_left_comm]

theorem pair_add_right (u : ℕ → V) :
    pair n k X v (fun i => w i + u i) = pair n k X v w + pair n k X v u := by
  simp only [pair, ip_add, mul_add, sum_add_distrib]

theorem pair_eq : pair n k X v w = ∑ j ∈ range k, ⟪∑ i ∈ range n, X i j • v i, w j⟫ := by
  rw [pair, sum_comm]
  --> ⊢ ∑ y ∈ range k, ∑ x ∈ range n, X x y * ⟪v x, w y⟫ = ∑ j ∈ range k, ⟪∑ i ∈ range n, X i j • v i, w j⟫
  simp

theorem pair_comm : pair n k X v w = pair k n (fun i j => X j i) w v := by
  rw [pair, sum_comm]
  --> ⊢ ∑ y ∈ range k, ∑ x ∈ range n, X x y * ⟪v x, w y⟫ = pair k n (fun i j => X j i) w v
  simp only [pair, ip_comm]

theorem pair_right : pair n k X v (fun l => ∑ j ∈ range m, A j l • w j) =
    pair n m (fun i j => ∑ l ∈ range k, X i l * A j l) v w := by
  simp only [pair, ip_sum, ip_smul, mul_sum, sum_mul, mul_assoc]
  --> ⊢ ∑ x ∈ range n, ∑ x_1 ∈ range k, ∑ i ∈ range m, X x x_1 * (A i x_1 * ⟪v x, w i⟫) = ∑ x ∈ range n, ∑ x_1 ∈ range m, ∑ x_2 ∈ range k, X x x_2 * (A x_1 x_2 * ⟪v x, w x_1⟫)
  exact sum_congr rfl fun _ _ => sum_comm

theorem pair_left : pair n k X (fun l => ∑ i ∈ range m, A i l • v i) w =
    pair m k (fun i j => ∑ l ∈ range n, A i l * X l j) v w := by
  rw [pair_comm, pair_right, pair_comm]
  --> ⊢ pair m k (fun i j => ∑ l ∈ range n, X l j * A i l) v w = …
  simp only [mul_comm]

theorem Pos.op (h : Pos (range n) X) {R : V →ₗ[ℝ] V} (h1 : ∀ v w, ⟪R v, w⟫ = ⟪v, R w⟫)
    (h2 : ∀ v, 0 ≤ ⟪v, R v⟫) (v : ℕ → V) : 0 ≤ pair n n X v fun j => R (v j) :=
  @Pos.vec V _ _ ⟨fun v w => ⟪v, R w⟫, fun v w => by rw [← h1, ip_comm], by simp, by simp, h2⟩
    _ _ _ h v

theorem Pos.blocks {sz blk : ℕ → ℕ} {X : ℕ → ℕ → ℕ → ℕ → ℝ}
    (hb : ∀ b < n, ∀ i < sz b, blk (∑ c ∈ range b, sz c + i) = b)
    (h : Pos (range (∑ c ∈ range n, sz c)) fun i j =>
      X (blk i) (blk j) (i - ∑ c ∈ range (blk i), sz c) (j - ∑ c ∈ range (blk j), sz c))
    (v : ℕ → ℕ → V) :
    0 ≤ ∑ b ∈ range n, ∑ c ∈ range n, pair (sz b) (sz c) (X b c) (v b) (v c) := by
  have key (f : ℕ → ℕ → ℝ) :
      ∑ i ∈ range (∑ c ∈ range n, sz c), f (blk i) (i - ∑ c ∈ range (blk i), sz c) =
        ∑ b ∈ range n, ∑ i ∈ range (sz b), f b i := by
    clear h
    induction n with
    --> hb : ∀ b < 0, ∀ i < sz b, blk (∑ c ∈ range b, sz c + i) = b
    --> ⊢ ∑ i ∈ range (∑ c ∈ range 0, sz c), … = ∑ b ∈ range 0, ∑ i ∈ range (sz b), f b i
    | zero => simp
    | succ n ih =>
      --> ih : (∀ b < n, ∀ i < sz b, blk (∑ c ∈ range b, sz c + i) = b) → ∑ i ∈ range (∑ c ∈ range n, sz c), f (blk i) (i - ∑ c ∈ range (blk i), sz c) = ∑ b ∈ range n, ∑ i ∈ range (sz b), f b i
      --> hb : ∀ b < n + 1, ∀ i < sz b, blk (∑ c ∈ range b, sz c + i) = b
      --> ⊢ ∑ i ∈ range (∑ c ∈ range (n + 1), sz c), … = ∑ b ∈ range (n + 1), ∑ i ∈ range (sz b), f b i
      rw [sum_range_succ, sum_range_add, ih (by grind), sum_range_succ, add_right_inj]
      --> ⊢ ∑ x ∈ range (sz n), f (blk (∑ x ∈ range n, sz x + x)) (∑ x ∈ range n, sz x + x - ∑ c ∈ range (blk (∑ x ∈ range n, sz x + x)), sz c) = ∑ i ∈ range (sz n), f n i
      exact sum_congr rfl fun i hi => by simp [hb n (by simp) i (mem_range.1 hi)]
  refine (h.vec fun i => v (blk i) (i - ∑ c ∈ range (blk i), sz c)).trans_eq
    (.trans ?_ (sum_congr rfl fun _ _ => sum_comm))
  --> ⊢ ∑ i ∈ range (∑ c ∈ range n, sz c), ∑ j ∈ range (∑ c ∈ range n, sz c), X (blk i) (blk j) (i - ∑ c ∈ range (blk i), sz c) (j - ∑ c ∈ range (blk j), sz c) * ⟪v (blk i) (i - ∑ c ∈ range (blk i), sz c), v (blk j) (j - ∑ c ∈ range (blk j), sz c)⟫ = ∑ x ∈ range n, ∑ x_1 ∈ range (sz x), ∑ y ∈ range n, ∑ j ∈ range (sz y), X x y x_1 j * ⟪v x x_1, v y j⟫
  simp only [← key]

end

abbrev Mats := Sec → Fin 6 → ℕ → ℕ → ℝ

def mirror (X : Mats) : Mats := fun q d i j => X (q + KN d) (AD d) j i

def sym (X : Mats) : Mats := fun q d i j => (X q d i j + mirror X q d i j) / 2

theorem sym_mirror (X q d i j) : sym X (q + KN d) (AD d) j i = sym X q d i j := by
  simp [sym, mirror, KN_AD, AD_AD, add_comm (X q d i j)]

def tot (n : Sec → ℕ) (f : Mats) : ℝ :=
  ∑ q, ∑ d, ∑ i ∈ range (n q), ∑ j ∈ range (n (q + KN d)), f q d i j

theorem sum_shift [Fintype α] (k : α → Sec) (f : Sec → α → ℝ) :
    ∑ q, ∑ a, f (q + k a) a = ∑ q, ∑ a, f q a :=
  sum_comm.trans ((sum_congr rfl fun a _ => Equiv.sum_comp (.addRight (k a)) (f · a)).trans sum_comm)

theorem sum_AD (f : Fin 6 → ℝ) : ∑ d, f (AD d) = ∑ d, f d :=
  (Function.Involutive.bijective AD_AD).sum_comp f

variable {n : Sec → ℕ} {X : Mats} {O O' : Fin 6 → V →ₗ[ℝ] V} {v w : Sec → ℕ → V}

theorem tot_mirror (f) : tot n (mirror f) = tot n f := by
  rw [tot, ← sum_congr rfl fun _ _ => sum_AD _, ← sum_shift KN]
  --> ⊢ ∑ q, ∑ a, ∑ i ∈ range (n (q + KN a)), ∑ j ∈ range (n (q + KN a + KN (AD a))), mirror f (q + KN a) (AD a) i j = tot n f
  simp only [mirror, KN_AD, AD_AD, add_neg_cancel_right]
  --> ⊢ ∑ x, ∑ x_1, ∑ x_2 ∈ range (n (x + KN x_1)), ∑ j ∈ range (n x), f x x_1 j x_2 = tot n f
  exact sum_congr rfl fun _ _ => sum_congr rfl fun _ _ => sum_comm

theorem tot_congr {f g : Mats} (h : ∀ q d i j,
    f q d i j + mirror f q d i j = g q d i j + mirror g q d i j) : tot n f = tot n g := by
  have : tot n f + tot n (mirror f) = tot n g + tot n (mirror g) := by
    simp only [tot, ← sum_add_distrib, h]
  rw [tot_mirror, tot_mirror] at this
  --> this : tot n f + tot n f = tot n g + tot n g
  linarith

def form (n : Sec → ℕ) (X : Mats) (O : Fin 6 → V →ₗ[ℝ] V) (v w : Sec → ℕ → V) : ℝ :=
  ∑ q, ∑ d, pair (n q) (n (q + KN d)) (X q d) (v q) fun j => O d (w (q + KN d) j)

theorem form_sym (h : ∀ v w d, ⟪w, O (AD d) v⟫ = ⟪v, O d w⟫) :
    form n (sym X) O v v = form n X O v v := tot_congr fun q d i j => by
  --> ⊢ sym X q d i j * ⟪v q i, (fun j => (O d) (v (q + KN d) j)) j⟫ + mirror (fun q d i j => sym X q d i j * ⟪v q i, (fun j => (O d) (v (q + KN d) j)) j⟫) q d i j = X q d i j * ⟪v q i, (fun j => (O d) (v (q + KN d) j)) j⟫ + mirror (fun q d i j => X q d i j * ⟪v q i, (fun j => (O d) (v (q + KN d) j)) j⟫) q d i j
  simp only [mirror, sym, h, KN_AD, AD_AD, add_neg_cancel_right]
  --> ⊢ (X q d i j + X (q + KN d) (AD d) j i) / 2 * ⟪v q i, (O d) (v (q + KN d) j)⟫ + (X (q + KN d) (AD d) j i + X q d i j) / 2 * ⟪v q i, (O d) (v (q + KN d) j)⟫ = X q d i j * ⟪v q i, (O d) (v (q + KN d) j)⟫ + X (q + KN d) (AD d) j i * ⟪v q i, (O d) (v (q + KN d) j)⟫
  ring

theorem form_comm (h : ∀ v w d, ⟪w, O (AD d) v⟫ = ⟪v, O d w⟫) :
    form n (sym X) O w v = form n (sym X) O v w := by
  refine (tot_mirror _).symm.trans (congrArg (tot n) ?_)
  --> ⊢ (mirror fun q d i j => sym X q d i j * ⟪w q i, (fun j => (O d) (v (q + KN d) j)) j⟫) = fun q d i j => sym X q d i j * ⟪v q i, (fun j => (O d) (w (q + KN d) j)) j⟫
  ext q d i j
  --> q : Sec;  d : Fin 6;  i j : ℕ  ⊢ mirror (fun q d i j => …) q d i j = …
  simp only [mirror, sym_mirror, h, KN_AD, add_neg_cancel_right]

theorem form_add (h : ∀ v w d, ⟪w, O (AD d) v⟫ = ⟪v, O d w⟫) : form n (sym X) O (v + w) (v + w) =
    form n (sym X) O v v + 2 * form n (sym X) O v w + form n (sym X) O w w := by
  have := form_comm (n := n) (X := X) (v := v) (w := w) h
  --> this : form n (sym X) O w v = form n (sym X) O v w
  simp only [form, pair, Pi.add_apply, map_add, ip_add, add_ip, mul_add, sum_add_distrib] at this ⊢
  --> this : ∑ x, ∑ d, ∑ x_1 ∈ range (n x), ∑ x_2 ∈ range (n (x + KN d)), sym X x d x_1 x_2 * ⟪w x x_1, (O d) (v (x + KN d) x_2)⟫ = ∑ x, ∑ d, ∑ x_1 ∈ range (n x), ∑ x_2 ∈ range (n (x + KN d)), sym X x d x_1 x_2 * ⟪v x x_1, (O d) (w (x + KN d) x_2)⟫
  --> ⊢ (long)
  linarith

theorem form_congr (h : ∀ q, n q ≠ 0 → ∀ i, v q i = w q i) : form n X O v v = form n X O w w :=
  sum_congr rfl fun q _ => sum_congr rfl fun d _ => sum_congr rfl fun i hi =>
    sum_congr rfl fun j hj => by
      --> ⊢ X q d i j * ⟪v q i, (fun j => (O d) (v (q + KN d) j)) j⟫ = X q d i j * ⟪w q i, (fun j => (O d) (w (q + KN d) j)) j⟫
      simp only [h _ (Nat.ne_zero_of_lt (mem_range.1 hi)), h _ (Nat.ne_zero_of_lt (mem_range.1 hj))]

def formOdd (n : Sec → ℕ) (X : Mats) (O : Fin 6 → V →ₗ[ℝ] V) (v : Sec → ℕ → V) : ℝ :=
  ∑ q, ∑ k, pair (n q) (n (q + KN (odd k))) (X q (odd k)) (v q)
    fun j => O (odd k) (v (q + KN (odd k)) j)

theorem form_eq : form n X O v v = ∑ q, pair (n q) (n q) (X q 0) (v q) (fun j => O 0 (v q j)) +
    ∑ q, pair (n q) (n q) (X q 1) (v q) (fun j => O 1 (v q j)) + formOdd n X O v := by
  simp only [form, formOdd, sum_odd, KN_zero, KN_one, add_zero, sum_add_distrib]

theorem formOdd_congr {a a' : ℝ} (h : ∀ v w k, a * (⟪v, O (odd k) w⟫ + ⟪w, O (AD (odd k)) v⟫) =
    a' * (⟪v, O' (odd k) w⟫ + ⟪w, O' (AD (odd k)) v⟫)) :
    a * formOdd n (sym X) O v = a' * formOdd n (sym X) O' v := by
  have h1 : ∀ k, ¬odd k < 2 ∧ ¬AD (odd k) < 2 := by decide
  have h2 : ∀ d, d < 2 ∧ AD d < 2 ∨ ∃ k, d = odd k := by decide
  have h3 (a : ℝ) (O : Fin 6 → V →ₗ[ℝ] V) : a * formOdd n (sym X) O v =
      form n (sym X) (fun d => if d < 2 then 0 else a • O d) v v := by
    simp only [form_eq, formOdd, h1, if_false, LinearMap.smul_apply, pair_smul_right, ← mul_sum]
    simp [pair]
  rw [h3, h3]
  --> ⊢ form n (sym X) (fun d => if d < 2 then 0 else a • O d) v v = form n (sym X) (fun d => if d < 2 then 0 else a' • O' d) v v
  refine tot_congr fun q d i j => ?_
  --> q : Sec;  d : Fin 6;  i j : ℕ
  --> ⊢ sym X q d i j * ⟪v q i, (fun j => (… d) (v (q + KN d) j)) j⟫ + mirror (fun q d i j => sym X q d i j * ⟪v q i, (fun j => ((fun d => if d < 2 then 0 else a • O d) d) (v (q + KN d) j)) j⟫) q d i j = sym X q d i j * ⟪v q i, (fun j => (… d) (v (q + KN d) j)) j⟫ + mirror (fun q d i j => sym X q d i j * ⟪v q i, (fun j => ((fun d => if d < 2 then 0 else a' • O' d) d) (v (q + KN d) j)) j⟫) q d i j
  simp only [mirror, sym_mirror, KN_AD, add_neg_cancel_right]
  --> ⊢ sym X q d i j * ⟪v q i, (if d < 2 then 0 else a • O d) (v (q + KN d) j)⟫ + sym X q d i j * ⟪v (q + KN d) j, (if AD d < 2 then 0 else a • O (AD d)) (v q i)⟫ = sym X q d i j * ⟪v q i, (if d < 2 then 0 else a' • O' d) (v (q + KN d) j)⟫ + sym X q d i j * ⟪v (q + KN d) j, (if AD d < 2 then 0 else a' • O' (AD d)) (v q i)⟫
  obtain h2 | ⟨k, rfl⟩ := h2 d
  --> h2 : d < 2 ∧ AD d < 2
  · simp [h2]
  --> k : Fin 4
  --> ⊢ sym X q (odd k) i j * ⟪v q i, (if odd k < 2 then 0 else a • O (odd k)) (v (q + KN (odd k)) j)⟫ + sym X q (odd k) i j * ⟪v (q + KN (odd k)) j, (if AD (odd k) < 2 then 0 else a • O (AD (odd k))) (v q i)⟫ = sym X q (odd k) i j * ⟪v q i, (if odd k < 2 then 0 else a' • O' (odd k)) (v (q + KN (odd k)) j)⟫ + sym X q (odd k) i j * ⟪v (q + KN (odd k)) j, (if AD (odd k) < 2 then 0 else a' • O' (AD (odd k))) (v q i)⟫
  · simp [h1, ← mul_add, h]

abbrev Coefs := ℝ → Fin 6 → Fin 4 → Fin 6 → Fin 4 → ℝ

/-- The form of the block enlarged by one site. -/
def form2 (n : Sec → ℕ) (X : Mats) (C : Coefs) (O : Fin 6 → V →ₗ[ℝ] V)
    (v w : Sec → Fin 4 → ℕ → V) : ℝ :=
  ∑ q, ∑ p, ∑ r, ∑ d, ∑ s, C (mult q) r p d s *
    pair (n (q + SN p)) (n (q + SN p + KN d)) (X (q + SN p) d) (v q p)
      fun j => O r (w (q + KN r) s j)

def join (e : Fin 4 → V →ₗ[ℝ] V) (z : Sec → Fin 4 → ℕ → V) (q : Sec) : ℕ → V :=
  fun i => ∑ s, e s (z (q - SN s) s i)

theorem form_join {e : Fin 4 → V →ₗ[ℝ] V} {C : Coefs} {v w : Sec → Fin 4 → ℕ → V}
    (hC : ∀ D r p d s, SN p + KN d = KN r + SN s ∨ C D r p d s = 0)
    (h : ∀ q i q' j p d s, ⟪e p (v q p i), O d (e s (w q' s j))⟫ =
      ∑ r, C (mult q) r p d s * ⟪v q p i, O' r (w q' s j)⟫) :
    form n X O (join e v) (join e w) = form2 n X C O' v w := by
  unfold form join
  --> ⊢ (∑ q, ∑ d, pair (n q) (n (q + KN d)) (X q d) (fun i => ∑ s, (e s) (v (q - SN s) s i)) fun j => (O d) (∑ s, (e s) (w (q + KN d - SN s) s j))) = form2 n X C O' v w
  simp only [pair_sum_left]
  --> ⊢ (∑ x, ∑ x_1, ∑ a, pair (n x) (n (x + KN x_1)) (X x x_1) (fun i => (e a) (v (x - SN a) a i)) fun j => (O x_1) (∑ s, (e s) (w (x + KN x_1 - SN s) s j))) = form2 n X C O' v w
  rw [sum_congr rfl fun _ _ => sum_comm, ← sum_shift SN]
  --> ⊢ (∑ q, ∑ a, ∑ x, pair (n (q + SN a)) (n (q + SN a + KN x)) (X (q + SN a) x) (fun i => (e a) (v (q + SN a - SN a) a i)) fun j => (O x) (∑ s, (e s) (w (q + SN a + KN x - SN s) s j))) = form2 n X C O' v w
  refine sum_congr rfl fun q _ => sum_congr rfl fun p _ => (sum_congr rfl fun d _ => ?_).trans sum_comm
  --> q : Sec;  x✝² : q ∈ univ;  p : Fin 4;  x✝¹ : p ∈ univ;  d : Fin 6;  x✝ : d ∈ univ
  --> ⊢ (pair (n (q + SN p)) (n (q + SN p + KN d)) (X (q + SN p) d) (fun i => (e p) (v (q + SN p - SN p) p i)) fun j => (O d) (∑ s, (e s) (w (q + SN p + KN d - SN s) s j))) = ∑ y, ∑ s, C (mult q) y p d s * pair (n (q + SN p)) (n (q + SN p + KN d)) (X (q + SN p) d) (v q p) fun j => (O' y) (w (q + KN y) s j)
  simp only [map_sum, pair_sum_right, add_sub_cancel_right]
  --> ⊢ (∑ a, pair (n (q + SN p)) (n (q + SN p + KN d)) (X (q + SN p) d) (fun i => (e p) (v q p i)) fun i => (O d) ((e a) (w (q + SN p + KN d - SN a) a i))) = …
  refine (sum_congr rfl fun s _ => pair_expand _ _ _ _ fun i j => ?_).trans sum_comm
  --> s : Fin 4;  x✝ : s ∈ univ;  i j : ℕ
  --> ⊢ X (q + SN p) d i j * ⟪(e p) (v q p i), (O d) ((e s) (w (q + SN p + KN d - SN s) s j))⟫ = ∑ a, C (mult q) a p d s * (X (q + SN p) d i j * ⟪v q p i, (O' a) (w (q + KN a) s j)⟫)
  rw [h, mul_sum]
  --> ⊢ ∑ i_1, X (q + SN p) d i j * (C (mult q) i_1 p d s * ⟪v q p i, (O' i_1) (w (q + SN p + KN d - SN s) s j)⟫) = …
  refine sum_congr rfl fun r _ => ?_
  --> r : Fin 6;  x✝ : r ∈ univ
  --> ⊢ X (q + SN p) d i j * (C (mult q) r p d s * ⟪v q p i, (O' r) (w (q + SN p + KN d - SN s) s j)⟫) = C (mult q) r p d s * (X (q + SN p) d i j * ⟪v q p i, (O' r) (w (q + KN r) s j)⟫)
  obtain h | h := hC (mult q) r p d s
  --> h : SN p + KN d = KN r + SN s
  · rw [add_assoc, h, ← add_assoc, add_sub_cancel_right, mul_left_comm]
  --> h : C (mult q) r p d s = 0
  · simp [h]

/-- One step of the certificate: the block `n, X` and a site `P` are replaced by `n', X'`. -/
structure Lvl where
  P : Par
  (n n' : Sec → ℕ)
  (X X' : Mats)
  A : Sec → Fin 4 → ℕ → ℕ → ℝ
  y : Sec → ℕ → ℕ → ℝ
  (ρ ν τ μ : ℝ)

namespace Lvl
variable (L : Lvl)

def full (q : Sec) (r : Fin 6) (p : Fin 4) : ℕ → ℕ → ℝ := fun i j =>
  ∑ d, ∑ s, cf L.P (mult q) r p d s *
    ∑ l ∈ range (L.n (q + SN p + KN d)), sym L.X (q + SN p) d i l * L.A (q + KN r) s j l

def bar : Mats := fun q r i j =>
  ∑ p, ∑ l ∈ range (L.n (q + SN p)), L.A q p i l * L.full q r p l j

theorem bar_mirror {q} (hq : Inner q) (r i j) : L.bar (q + KN r) (AD r) j i = L.bar q r i j := by
  have h (q r i j) : L.bar q r i j = ∑ d, ∑ p, ∑ s, cf L.P (mult q) r p d s *
      ∑ l ∈ range (L.n (q + SN p)), ∑ k ∈ range (L.n (q + SN p + KN d)),
        L.A q p i l * (sym L.X (q + SN p) d l k * L.A (q + KN r) s j k) := by
    rw [sum_comm]
    --> ⊢ L.bar q r i j = ∑ y, ∑ x, ∑ s, cf L.P (mult q) r y x s * ∑ l ∈ range (L.n (q + SN y)), ∑ k ∈ range (L.n (q + SN y + KN x)), L.A q y i l * (sym L.X (q + SN y) x l k * L.A (q + KN r) s j k)
    simp only [bar, full, mul_sum, sum_comm (s := range _) (t := univ), mul_left_comm]
  rw [h, h, ← sum_AD]
  --> ⊢ ∑ d, ∑ p, ∑ s, cf L.P (mult (q + KN r)) (AD r) p (AD d) s * ∑ l ∈ range (L.n (q + KN r + SN p)), ∑ k ∈ range (L.n (q + KN r + SN p + KN (AD d))), L.A (q + KN r) p j l * (sym L.X (q + KN r + SN p) (AD d) l k * L.A (q + KN r + KN (AD r)) s i k) = ∑ d, ∑ p, ∑ s, cf L.P (mult q) r p d s * ∑ l ∈ range (L.n (q + SN p)), ∑ k ∈ range (L.n (q + SN p + KN d)), L.A q p i l * (sym L.X (q + SN p) d l k * L.A (q + KN r) s j k)
  refine sum_congr rfl fun d _ => sum_comm.trans (sum_congr rfl fun p _ => sum_congr rfl fun s _ => ?_)
  --> d : Fin 6;  x✝² : d ∈ univ;  p : Fin 4;  x✝¹ : p ∈ univ;  s : Fin 4;  x✝ : s ∈ univ
  --> ⊢ cf L.P (mult (q + KN r)) (AD r) s (AD d) p * ∑ l ∈ range (L.n (q + KN r + SN s)), ∑ k ∈ range (L.n (q + KN r + SN s + KN (AD d))), L.A (q + KN r) s j l * (sym L.X (q + KN r + SN s) (AD d) l k * L.A (q + KN r + KN (AD r)) p i k) = …
  rw [mult_KN (.inl hq), cf_symm]
  --> ⊢ cf L.P (mult q) r p d s * … = …
  obtain h | h := cf_link L.P (mult q) r p d s
  --> h : SN p + KN d = KN r + SN s
  · rw [add_assoc q, ← h, ← add_assoc, sum_comm]
    --> ⊢ cf L.P (mult q) r p d s * ∑ y ∈ range (L.n (q + SN p + KN d + KN (AD d))), ∑ x ∈ range (L.n (q + SN p + KN d)), L.A (q + KN r) s j x * (sym L.X (q + SN p + KN d) (AD d) x y * L.A (q + KN r + KN (AD r)) p i y) = …
    simp only [sym_mirror, KN_AD, add_neg_cancel_right]
    --> ⊢ cf L.P (mult q) r p d s * ∑ x ∈ range (L.n (q + SN p)), ∑ x_1 ∈ range (L.n (q + SN p + KN d)), L.A (q + KN r) s j x_1 * (sym L.X (q + SN p) d x x_1 * L.A q p i x) = …
    exact congrArg _ (sum_congr rfl fun _ _ => sum_congr rfl fun _ _ => by ring)
  --> h : cf L.P (mult q) r p d s = 0
  · simp [h]

def lift (u : Sec → ℕ → V) (q : Sec) (s : Fin 4) : ℕ → V :=
  fun l => ∑ j ∈ range (L.n' q), L.A q s j l • u q j

theorem form2_right (z u) : form2 L.n (sym L.X) (cf L.P) O z (L.lift u) =
    ∑ q, ∑ p, ∑ r, pair (L.n (q + SN p)) (L.n' (q + KN r)) (L.full q r p) (z q p)
      fun j => O r (u (q + KN r) j) := by
  unfold full
  --> ⊢ … = ∑ q, ∑ p, ∑ r, pair (L.n (q + SN p)) (L.n' (q + KN r)) (fun i j => ∑ d, ∑ s, cf L.P (mult q) r p d s * ∑ l ∈ range (L.n (q + SN p + KN d)), sym L.X (q + SN p) d i l * L.A (q + KN r) s j l) (z q p) fun j => (O r) (u (q + KN r) j)
  simp only [form2, lift, map_sum, map_smul, pair_right, pair_sum (s := univ), pair_mul]

theorem form2_both (u) :
    form2 L.n (sym L.X) (cf L.P) O (L.lift u) (L.lift u) = form L.n' L.bar O u u := by
  rw [form2_right]
  --> ⊢ (∑ q, ∑ p, ∑ r, pair (L.n (q + SN p)) (L.n' (q + KN r)) (L.full q r p) (L.lift u q p) fun j => (O r) (u (q + KN r) j)) = form L.n' L.bar O u u
  unfold bar lift
  --> ⊢ (∑ q, ∑ p, ∑ r, pair (L.n (q + SN p)) (L.n' (q + KN r)) (L.full q r p) (fun l => ∑ j ∈ range (L.n' q), L.A q p j l • u q j) fun j => (O r) (u (q + KN r) j)) = form L.n' (fun q r i j => ∑ p, ∑ l ∈ range (L.n (q + SN p)), L.A q p i l * L.full q r p l j) O u u
  simp only [form, pair_left, pair_sum (s := univ)]
  --> ⊢ (∑ x, ∑ x_1, ∑ x_2, pair (L.n' x) (L.n' (x + KN x_2)) (fun i j => ∑ l ∈ range (L.n (x + SN x_1)), L.A x x_1 i l * L.full x x_2 x_1 l j) (u x) fun j => (O x_2) (u (x + KN x_2) j)) = ∑ x, ∑ x_1, ∑ a, pair (L.n' x) (L.n' (x + KN x_1)) (fun i j => ∑ l ∈ range (L.n (x + SN a)), L.A x a i l * L.full x x_1 a l j) (u x) fun j => (O x_1) (u (x + KN x_1) j)
  exact sum_congr rfl fun _ _ => sum_comm

def cq : ℝ := L.τ * L.ρ + (L.P.β ^ 2 + L.P.α ^ 2 * L.ν / 2) / L.τ

def gain (σ : ℝ) : Mats := fun q d i j => σ * (L.bar q d i j - L.X' q d i j)

def core (σ : ℝ) (q : Sec) (x : Fin 4 → ℕ → V) (u : ℕ → V) : ℝ :=
  ∑ k, (pair (L.n' (q + KN (odd k))) (L.n' (q + KN (odd k))) (L.y (q + KN (odd k))) (x k) (x k) +
      pair (L.n' q) (L.n' (q + KN (odd k))) (L.gain σ q (odd k)) u (x k)) +
    pair (L.n' q) (L.n' q) (fun i j => L.gain σ q 1 i j - 2 * L.ρ * mult q * L.y q i j) u u

def zz (q : Sec) (p s : Fin 4) : ℕ → ℕ → ℝ := fun i j =>
  (∑ d, if SN p + KN d = SN s then (cf L.P (mult q) 1 p d s - L.cq * cf L.P (mult q) 0 p d s) *
      sym L.X (q + SN p) d i j else 0) +
    L.μ * (Numerics.tri i j * ∑ l ∈ range (L.n' q), L.full q 0 p i l * L.full q 0 s j l)

def extra (q : Sec) (x z : Fin 4 → ℕ → V) (u : ℕ → V) : ℝ :=
  ∑ p, (∑ k, pair (L.n (q + SN p)) (L.n' (q + KN (odd k))) (fun i j => 2 * L.full q (odd k) p i j)
      (z p) (x k) +
    ∑ s, pair (L.n (q + SN p)) (L.n (q + SN s)) (L.zz q p s) (z p) (z s) +
    pair (L.n (q + SN p)) (L.n' q) (fun i j => 2 * L.full q 1 p i j) (z p) u)

def column (q : Sec) (x : Fin 4 → ℕ → V) (u : ℕ → V) : ℝ :=
  ∑ k, (pair (L.n (q + KN (odd k))) (L.n (q + KN (odd k)))
        (fun i j => sym L.X (q + KN (odd k)) 0 i j / mult (q + KN (odd k))) (x k) (x k) +
      pair (L.n q) (L.n (q + KN (odd k))) (fun i j => 2 * sym L.X q (odd k) i j) u (x k)) +
    pair (L.n q) (L.n q) (fun i j => L.ν * sym L.X q 0 i j) u u

def overlap (q : Sec) (z : Fin 4 → ℕ → V) (j : ℕ) : V :=
  ∑ p, ∑ i ∈ range (L.n (q + SN p)), L.full q 0 p i j • z p i

theorem overlap_lift (u : Sec → ℕ → V) (q j) :
    L.overlap q (L.lift u q) j = ∑ k ∈ range (L.n' q), L.bar q 0 k j • u q k := by
  simp only [overlap, lift, bar, smul_sum, sum_smul, smul_smul, mul_comm]
  --> ⊢ ∑ x, ∑ i ∈ range (L.n (q + SN x)), ∑ x_1 ∈ range (L.n' q), (L.full q 0 x i j * L.A q x x_1 i) • u q x_1 = ∑ x ∈ range (L.n' q), ∑ x_1, ∑ i ∈ range (L.n (q + SN x_1)), (L.full q 0 x_1 i j * L.A q x_1 x i) • u q x
  exact (sum_congr rfl fun _ _ => sum_comm).trans sum_comm

variable {L}

theorem orth_pair {q} {z : Fin 4 → ℕ → V} (h : ∀ j < L.n' q, L.overlap q z j = 0) (w) :
    ∑ p, pair (L.n (q + SN p)) (L.n' q) (L.full q 0 p) (z p) w = 0 := by
  simp only [pair_eq]
  --> ⊢ ∑ x, ∑ j ∈ range (L.n' q), ⟪∑ i ∈ range (L.n (q + SN x)), L.full q 0 x i j • z x i, w j⟫ = 0
  rw [sum_comm]
  --> ⊢ ∑ y ∈ range (L.n' q), ∑ x, ⟪∑ i ∈ range (L.n (q + SN x)), L.full q 0 x i y • z x i, w y⟫ = 0
  exact sum_eq_zero fun j hj => by rw [← sum_ip, ← overlap, h j (mem_range.1 hj), zero_ip]

theorem orth_zz {q} {z : Fin 4 → ℕ → V} (h : ∀ j < L.n' q, L.overlap q z j = 0) :
    ∑ p, ∑ s, pair (L.n (q + SN p)) (L.n (q + SN s)) (L.zz q p s) (z p) (z s) =
      ∑ p, ∑ d, ∑ s, (cf L.P (mult q) 1 p d s - L.cq * cf L.P (mult q) 0 p d s) *
        pair (L.n (q + SN p)) (L.n (q + SN p + KN d)) (sym L.X (q + SN p) d) (z p) (z s) := by
  obtain ⟨f, hf⟩ : ∃ f : (ℕ → ℕ → ℝ) → ℝ, ∀ t, f t = ∑ p, ∑ s, pair (L.n (q + SN p))
    (L.n (q + SN s)) (fun i j => t i j * ∑ l ∈ range (L.n' q), L.full q 0 p i l * L.full q 0 s j l)
    (z p) (z s) := ⟨_, fun _ => rfl⟩
  have h0 (i j) : Numerics.tri i j + Numerics.tri j i = 2 := by unfold Numerics.tri; /-> ⊢ ((if j < i then 2 else if j = i then 1 else 0) + if i < j then 2 else if i = j then 1 else 0) = 2 -/ grind
  have h1 : f Numerics.tri + f (fun i j => Numerics.tri j i) = 0 := by
    simp only [hf, ← sum_add_distrib, ← pair_add, ← add_mul, h0, pair_mul, ← pair_right]
    --> ⊢ (∑ x, ∑ x_1, 2 * pair (L.n (q + SN x)) (L.n' q) (L.full q 0 x) (z x) fun l => ∑ j ∈ range (L.n (q + SN x_1)), L.full q 0 x_1 j l • z x_1 j) = 0
    rw [sum_comm]
    --> ⊢ (∑ y, ∑ x, 2 * pair (L.n (q + SN x)) (L.n' q) (L.full q 0 x) (z x) fun l => ∑ j ∈ range (L.n (q + SN y)), L.full q 0 y j l • z y j) = 0
    simp only [← mul_sum, orth_pair h, mul_zero, sum_const_zero]
  have h2 : f Numerics.tri = f fun i j => Numerics.tri j i := by
    rw [hf, hf, sum_comm]
    --> ⊢ ∑ y, ∑ x, pair (L.n (q + SN x)) (L.n (q + SN y)) (fun i j => Numerics.tri i j * ∑ l ∈ range (L.n' q), L.full q 0 x i l * L.full q 0 y j l) (z x) (z y) = ∑ p, ∑ s, pair (L.n (q + SN p)) (L.n (q + SN s)) (fun i j => Numerics.tri j i * ∑ l ∈ range (L.n' q), L.full q 0 p i l * L.full q 0 s j l) (z p) (z s)
    exact sum_congr rfl fun p _ => sum_congr rfl fun s _ => pair_comm.trans (by simp only [mul_comm])
  unfold zz
  --> ⊢ ∑ p, ∑ s, pair (L.n (q + SN p)) (L.n (q + SN s)) (fun i j => (∑ d, if SN p + KN d = SN s then … * sym L.X (q + SN p) d i j else 0) + L.μ * (Numerics.tri i j * ∑ l ∈ range (L.n' q), L.full q 0 p i l * L.full q 0 s j l)) (z p) (z s) = ∑ p, ∑ d, ∑ s, (cf L.P (mult q) 1 p d s - L.cq * cf L.P (mult q) 0 p d s) * …
  simp only [pair_add, sum_add_distrib, pair_mul, ← mul_sum, ← hf, pair_sum]
  --> ⊢ ∑ x, ∑ x_1, ∑ a, pair (L.n (q + SN x)) (L.n (q + SN x_1)) (fun i j => if SN x + KN a = SN x_1 then (cf L.P (mult q) 1 x a x_1 - L.cq * cf L.P (mult q) 0 x a x_1) * sym L.X (q + SN x) a i j else 0) (z x) (z x_1) + L.μ * f Numerics.tri = …
  rw [show f Numerics.tri = 0 by linarith, mul_zero, add_zero]
  --> ⊢ ∑ x, ∑ x_1, ∑ a, pair (L.n (q + SN x)) (L.n (q + SN x_1)) (fun i j => if SN x + KN a = SN x_1 then (cf L.P (mult q) 1 x a x_1 - L.cq * cf L.P (mult q) 0 x a x_1) * sym L.X (q + SN x) a i j else 0) (z x) (z x_1) = ∑ p, ∑ d, ∑ s, (cf L.P (mult q) 1 p d s - L.cq * cf L.P (mult q) 0 p d s) * pair (L.n (q + SN p)) (L.n (q + SN p + KN d)) (sym L.X (q + SN p) d) (z p) (z s)
  refine sum_congr rfl fun p _ => sum_comm.trans (sum_congr rfl fun d _ => sum_congr rfl fun s _ => ?_)
  --> p : Fin 4;  x✝² : p ∈ univ;  d : Fin 6;  x✝¹ : d ∈ univ;  s : Fin 4;  x✝ : s ∈ univ
  --> ⊢ pair (L.n (q + SN p)) (L.n (q + SN s)) (fun i j => if SN p + KN d = SN s then … * sym L.X (q + SN p) d i j else 0) (z p) (z s) = (cf L.P (mult q) 1 p d s - L.cq * cf L.P (mult q) 0 p d s) * …
  split_ifs with h
  --> h : SN p + KN d = SN s  ⊢ pair (L.n (q + SN p)) (L.n (q + SN s)) (fun i j => …) (z p) (z s) = …
  · rw [pair_mul, add_assoc, h]
  --> h : ¬SN p + KN d = SN s  ⊢ pair (L.n (q + SN p)) (L.n (q + SN s)) (fun i j => 0) (z p) (z s) = …
  · have a := cf_link L.P (mult q) 0 p d s
    --> a : SN p + KN d = KN 0 + SN s ∨ cf L.P (mult q) 0 p d s = 0
    have b := cf_link L.P (mult q) 1 p d s
    --> b : SN p + KN d = KN 1 + SN s ∨ cf L.P (mult q) 1 p d s = 0
    simp only [KN_zero, KN_one, zero_add, h, false_or] at a b
    --> a : cf L.P (mult q) 0 p d s = 0;  b : cf L.P (mult q) 1 p d s = 0
    simp [a, b, pair]

theorem extra_sum {z : Sec → Fin 4 → ℕ → V} (h : ∀ q, ∀ j < L.n' q, L.overlap q (z q) j = 0)
    (h1 : ∀ v, O 1 v = v) (u : Sec → ℕ → V) :
    form2 L.n (sym L.X) (cf L.P) O z z + 2 * form2 L.n (sym L.X) (cf L.P) O z (L.lift u) =
      form2 L.n (sym L.X) (fun D r p d s => if d = 1 then 0 else cf (L.P.link L.cq) D r p d s) O z z +
      ∑ q, L.extra q (fun k j => O (odd k) (u (q + KN (odd k)) j)) (z q) (u q) := by
  rw [form2_right]
  --> ⊢ (form2 L.n (sym L.X) (cf L.P) O z z + 2 * ∑ q, ∑ p, ∑ r, pair (L.n (q + SN p)) (L.n' (q + KN r)) (L.full q r p) (z q p) fun j => (O r) (u (q + KN r) j)) = …
  conv_lhs => enter [1, 3, D, r, p, d, s]; rw [cf_split _ _ L.cq]
  --> ⊢ (form2 L.n (sym L.X) (fun D r p d s => (if d = 1 then 0 else cf (L.P.link L.cq) D r p d s) + if r = 1 then cf L.P D 1 p d s - L.cq * cf L.P D 0 p d s else 0) O z z + …) = …
  conv_lhs => enter [2, 2, 2, q, 2, p]; rw [sum_odd]
  --> ⊢ … + 2 * ∑ q, ∑ p, (((pair (L.n (q + SN p)) (L.n' (q + KN 0)) (L.full q 0 p) (z q p) fun j => (O 0) (u (q + KN 0) j)) + pair (L.n (q + SN p)) (L.n' (q + KN 1)) (L.full q 1 p) (z q p) fun j => (O 1) (u (q + KN 1) j)) + ∑ k, pair (L.n (q + SN p)) (L.n' (q + KN (odd k))) (L.full q (odd k) p) (z q p) fun j => (O (odd k)) (u (q + KN (odd k)) j)) = …
  simp only [extra, form2, add_mul, sum_add_distrib, orth_zz (h _), KN_zero, KN_one, add_zero,
    orth_pair (h _), pair_mul, ← mul_sum, ite_mul, zero_mul, sum_ite_irrel, sum_const_zero,
    sum_ite_eq', mem_univ, if_true, h1]
  ring

end Lvl
end
end AIM

end

section -- A.Boson



/-! Two Schwinger bosons carry the spin of the block that has been absorbed. -/

namespace AIM
open Finset
noncomputable section

variable {V : Type} [AddCommGroup V] [Module ℝ V] [Hil V]

abbrev Ops (V : Type) [AddCommGroup V] [Module ℝ V] := Bool → Fin 2 → V →ₗ[ℝ] V

def DD (b : Ops V) : V →ₗ[ℝ] V := b true 0 ∘ₗ b false 0 + b true 1 ∘ₗ b false 1 + .id

structure Bose (b : Ops V) : Prop where
  adj : ∀ x σ v w, ⟪b x σ v, w⟫ = ⟪v, b (!x) σ w⟫
  same : ∀ x v, b x 1 (b x 0 v) = b x 0 (b x 1 v)
  ccr : ∀ σ τ v, b false σ (b true τ v) = b true τ (b false σ v) + if σ = τ then v else 0
  inj : ∀ v, DD b v = 0 → v = 0

section construction
open Finsupp

def facts (k : ℕ × ℕ) : ℝ := k.1.factorial * k.2.factorial

def polyIp (f g : ℕ × ℕ →₀ V) : ℝ := f.sum fun k v => facts k * ⟪v, g k⟫

theorem polyIp_add (f g h : ℕ × ℕ →₀ V) : polyIp (f + g) h = polyIp f h + polyIp g h :=
  sum_add_index' (by simp) (by simp [mul_add])

instance : Hil (ℕ × ℕ →₀ V) where
  ip := polyIp
  comm f g := by
    --> ⊢ polyIp f g = polyIp g f
    rw [polyIp, polyIp, sum_of_support_subset f (subset_union_left (s₂ := g.support)) _ (by simp),
      sum_of_support_subset g (subset_union_right (s₁ := f.support)) _ (by simp)]
    --> ⊢ ∑ x ∈ f.support ∪ g.support, facts x * ⟪f x, g x⟫ = ∑ x ∈ f.support ∪ g.support, facts x * ⟪g x, f x⟫
    simp only [ip_comm]
  add := polyIp_add
  smul k f g := by 
    --> ⊢ polyIp (k • f) g = k * polyIp f g
    rw [polyIp, sum_smul_index' (by simp)]
    --> ⊢ (f.sum fun i c => facts i * ⟪k • c, g i⟫) = k * polyIp f g
    simp [polyIp, Finsupp.sum, Finset.mul_sum, mul_left_comm]
  nonneg f := Finset.sum_nonneg fun _ _ => mul_nonneg (by unfold facts; positivity) (ip_nonneg _)

theorem ip_single (k l : ℕ × ℕ) (v w : V) :
    ⟪single k v, single l w⟫ = if l = k then facts k * ⟪v, w⟫ else 0 := by
  change polyIp _ _ = _
  --> ⊢ (polyIp (fun₀ | k => v) fun₀ | l => w) = if l = k then facts k * ⟪v, w⟫ else 0
  split_ifs <;> simp [polyIp, *]

def bos : Ops (ℕ × ℕ →₀ V) := fun x σ => lsum ℝ fun k =>
  if x then if σ = 0 then lsingle (k.1 + 1, k.2) else lsingle (k.1, k.2 + 1)
  else if σ = 0 then (k.1 : ℝ) • lsingle (k.1 - 1, k.2) else (k.2 : ℝ) • lsingle (k.1, k.2 - 1)

theorem bos_single (i j : ℕ) (v : V) : bos true 0 (single (i, j) v) = single (i + 1, j) v ∧
    bos true 1 (single (i, j) v) = single (i, j + 1) v ∧
    bos false 0 (single (i, j) v) = (i : ℝ) • single (i - 1, j) v ∧
    bos false 1 (single (i, j) v) = (j : ℝ) • single (i, j - 1) v := by simp [bos]

theorem bos_bose : Bose (bos (V := V)) where
  adj x σ f g := by
    --> ⊢ ⟪(bos x σ) f, g⟫ = ⟪f, (bos (!x) σ) g⟫
    induction f using induction_linear with
    --> ⊢ ⟪(bos x σ) 0, g⟫ = ⟪0, (bos (!x) σ) g⟫
    | zero => simp
    --> a : ⟪(bos x σ) f✝, g⟫ = ⟪f✝, (bos (!x) σ) g⟫;  b : ⟪(bos x σ) g✝, g⟫ = ⟪g✝, (bos (!x) σ) g⟫
    --> ⊢ ⟪(bos x σ) (f✝ + g✝), g⟫ = ⟪f✝ + g✝, (bos (!x) σ) g⟫
    | add _ _ a b => simp [a, b]
    | single k v =>
      --> k : ℕ × ℕ;  v : V  ⊢ ⟪(bos x σ) fun₀ | k => v, g⟫ = ⟪fun₀ | k => v, (bos (!x) σ) g⟫
      induction g using induction_linear with
      --> ⊢ ⟪(bos x σ) fun₀ | k => v, 0⟫ = ⟪fun₀ | k => v, (bos (!x) σ) 0⟫
      | zero => simp
      --> a : ⟪(bos x σ) fun₀ | k => v, f✝⟫ = ⟪fun₀ | k => v, (bos (!x) σ) f✝⟫
      --> b : ⟪(bos x σ) fun₀ | k => v, g✝⟫ = ⟪fun₀ | k => v, (bos (!x) σ) g✝⟫
      --> ⊢ ⟪(bos x σ) fun₀ | k => v, f✝ + g✝⟫ = ⟪fun₀ | k => v, (bos (!x) σ) (f✝ + g✝)⟫
      | add _ _ a b => simp [a, b]
      | single l w =>
        --> l : ℕ × ℕ;  w : V
        --> ⊢ ⟪(bos x σ) fun₀ | k => v, fun₀ | l => w⟫ = ⟪fun₀ | k => v, (bos (!x) σ) fun₀ | l => w⟫
        obtain ⟨i, j⟩ := k
        --> i j : ℕ
        --> ⊢ ⟪(bos x σ) fun₀ | (i, j) => v, fun₀ | l => w⟫ = ⟪fun₀ | (i, j) => v, (bos (!x) σ) fun₀ | l => w⟫
        obtain ⟨k, l⟩ := l
        --> k l : ℕ
        --> ⊢ ⟪(bos x σ) fun₀ | (i, j) => v, fun₀ | (k, l) => w⟫ = ⟪fun₀ | (i, j) => v, (bos (!x) σ) fun₀ | (k, l) => w⟫
        cases x <;> fin_cases σ <;> [cases i; cases j; cases k; cases l] <;>
          simp [bos_single, ip_single, facts, Nat.factorial_succ] <;> grind
  same x f := by
    --> ⊢ (bos x 1) ((bos x 0) f) = (bos x 0) ((bos x 1) f)
    induction f using induction_linear with
    --> ⊢ (bos x 1) ((bos x 0) 0) = (bos x 0) ((bos x 1) 0)
    | zero => simp
    --> a : (bos x 1) ((bos x 0) f✝) = (bos x 0) ((bos x 1) f✝)
    --> b : (bos x 1) ((bos x 0) g✝) = (bos x 0) ((bos x 1) g✝)
    --> ⊢ (bos x 1) ((bos x 0) (f✝ + g✝)) = (bos x 0) ((bos x 1) (f✝ + g✝))
    | add _ _ a b => simp [a, b]
    --> k : ℕ × ℕ;  v : V  ⊢ (bos x 1) ((bos x 0) fun₀ | k => v) = (bos x 0) ((bos x 1) fun₀ | k => v)
    | single k v => cases k; /-> fst✝ snd✝ : ℕ  ⊢ (bos x 1) ((bos x 0) fun₀ | (fst✝, snd✝) => v) = (bos x 0) ((bos x 1) fun₀ | (fst✝, snd✝) => v) -/ cases x <;> simp [bos_single, smul_smul, mul_comm]
  ccr σ τ f := by
    --> ⊢ (bos false σ) ((bos true τ) f) = (bos true τ) ((bos false σ) f) + if σ = τ then f else 0
    induction f using induction_linear with
    --> ⊢ (bos false σ) ((bos true τ) 0) = (bos true τ) ((bos false σ) 0) + if σ = τ then 0 else 0
    | zero => simp
    --> a : (bos false σ) ((bos true τ) f✝) = (bos true τ) ((bos false σ) f✝) + if σ = τ then f✝ else 0
    --> b : (bos false σ) ((bos true τ) g✝) = (bos true τ) ((bos false σ) g✝) + if σ = τ then g✝ else 0
    --> ⊢ (bos false σ) ((bos true τ) (f✝ + g✝)) = (bos true τ) ((bos false σ) (f✝ + g✝)) + if σ = τ then f✝ + g✝ else 0
    | add _ _ a b => simp only [map_add, a, b]; /-> ⊢ ((bos true τ) ((bos false σ) f✝) + if σ = τ then f✝ else 0) + ((bos true τ) ((bos false σ) g✝) + if σ = τ then g✝ else 0) = (bos true τ) ((bos false σ) f✝) + (bos true τ) ((bos false σ) g✝) + if σ = τ then f✝ + g✝ else 0 -/ split_ifs <;> module
    | single k v =>
      --> k : ℕ × ℕ;  v : V
      --> ⊢ (bos false σ) ((bos true τ) fun₀ | k => v) = (bos true τ) ((bos false σ) fun₀ | k => v) + if σ = τ then fun₀ | k => v else 0
      obtain ⟨_ | i, _ | j⟩ := k <;> fin_cases σ <;> fin_cases τ <;> simp [bos_single, add_smul]
  inj f h := by
    --> ⊢ f = 0
    have (f : ℕ × ℕ →₀ V) : lsum ℝ (fun k : ℕ × ℕ => (k.1 + k.2 + 1 : ℝ)⁻¹ • lsingle (R := ℝ) k)
        (DD bos f) = f := by
      induction f using induction_linear with
      --> h : (DD bos) f = 0  ⊢ ((lsum ℝ) fun k => (↑k.1 + ↑k.2 + 1)⁻¹ • lsingle k) ((DD bos) 0) = 0
      | zero => simp
      --> h : (DD bos) f = 0;  a : ((lsum ℝ) fun k => (↑k.1 + ↑k.2 + 1)⁻¹ • lsingle k) ((DD bos) f✝) = f✝
      --> b : ((lsum ℝ) fun k => (↑k.1 + ↑k.2 + 1)⁻¹ • lsingle k) ((DD bos) g✝) = g✝
      --> ⊢ ((lsum ℝ) fun k => (↑k.1 + ↑k.2 + 1)⁻¹ • lsingle k) ((DD bos) (f✝ + g✝)) = f✝ + g✝
      | add _ _ a b => simp only [map_add, a, b]
      | single k v =>
        --> h : (DD bos) f = 0;  k : ℕ × ℕ;  v : V
        --> ⊢ ((lsum ℝ) fun k => (↑k.1 + ↑k.2 + 1)⁻¹ • lsingle k) ((DD bos) fun₀ | k => v) = fun₀ | k => v
        have : DD bos (single k v) = (k.1 + k.2 + 1 : ℝ) • single k v := by
          obtain ⟨_ | i, _ | j⟩ := k <;> simp [DD, bos_single, add_smul]
        rw [this, map_smul, lsum_single, LinearMap.smul_apply, smul_inv_smul₀ (by positivity)]
        --> ⊢ (lsingle k) v = fun₀ | k => v
        rfl
    rw [← this f, h, map_zero]

theorem Fermi.bosons {Γ} {op : ℕ → Ops V} (F : Fermi Γ op) : ∃ (W : Type) (_ : AddCommGroup W)
    (_ : Module ℝ W) (_ : Hil W) (c : ℕ → Ops W) (b : Ops W) (J : V →ₗ[ℝ] W),
    Fermi Γ c ∧ Bose b ∧ (∀ i x σ y τ v, c i x σ (b y τ v) = b y τ (c i x σ v)) ∧
    (∀ v w, ⟪J v, J w⟫ = ⟪v, w⟫) ∧ (∀ i x σ v, c i x σ (J v) = J (op i x σ v)) ∧
    ∀ v, DD b (J v) = J v := by
  refine ⟨ℕ × ℕ →₀ V, _, _, _, fun i x σ => mapRange.linearMap (op i x σ), bos, lsingle (0, 0),
    ⟨fun i x σ f g => ?_, fun i j x y σ τ f => ?_⟩, bos_bose, fun i x σ y τ f => ?_,
    by simp [ip_single, facts], by simp, by simp [DD, bos_single]⟩
  --> i : ℕ;  x : Bool;  σ : Fin 2;  f g : ℕ × ℕ →₀ V
  --> ⊢ ⟪(mapRange.linearMap (op i x σ)) f, g⟫ = ⟪f, (mapRange.linearMap (op i (!x) σ)) g⟫
  · change polyIp _ _ = polyIp _ _
    --> ⊢ polyIp ((mapRange.linearMap (op i x σ)) f) g = polyIp f ((mapRange.linearMap (op i (!x) σ)) g)
    simp [polyIp, sum_mapRange_index, F.adj]
  --> i j : ℕ;  x y : Bool;  σ τ : Fin 2;  f : ℕ × ℕ →₀ V
  --> ⊢ (mapRange.linearMap (op i x σ)) ((mapRange.linearMap (op j y τ)) f) = (if x ≠ y ∧ σ = τ then Γ i j else 0) • f - (mapRange.linearMap (op j y τ)) ((mapRange.linearMap (op i x σ)) f)
  · ext k
    --> k : ℕ × ℕ  ⊢ ((mapRange.linearMap (op i x σ)) ((mapRange.linearMap (op j y τ)) f)) k = (… - …) k
    exact F.car i j x y σ τ (f k)
  --> i : ℕ;  x : Bool;  σ : Fin 2;  y : Bool;  τ : Fin 2;  f : ℕ × ℕ →₀ V
  --> ⊢ ((fun i x σ => mapRange.linearMap (op i x σ)) i x σ) ((bos y τ) f) = (bos y τ) (((fun i x σ => mapRange.linearMap (op i x σ)) i x σ) f)
  · induction f using induction_linear with
    --> ⊢ … ((bos y τ) 0) = (bos y τ) (… 0)
    | zero => simp
    --> a : ((fun i x σ => mapRange.linearMap (op i x σ)) i x σ) ((bos y τ) f✝) = (bos y τ) (((fun i x σ => mapRange.linearMap (op i x σ)) i x σ) f✝)
    --> b : ((fun i x σ => mapRange.linearMap (op i x σ)) i x σ) ((bos y τ) g✝) = (bos y τ) (((fun i x σ => mapRange.linearMap (op i x σ)) i x σ) g✝)
    --> ⊢ … ((bos y τ) (f✝ + g✝)) = (bos y τ) (… (f✝ + g✝))
    | add _ _ a b => simp only [map_add, a, b]
    --> k : ℕ × ℕ;  v : V  ⊢ … ((bos y τ) fun₀ | k => v) = (bos y τ) (… fun₀ | k => v)
    | single k v => cases k; /-> ⊢ … ((bos y τ) fun₀ | (fst✝, snd✝) => v) = (bos y τ) (… fun₀ | (fst✝, snd✝) => v) -/ cases y <;> fin_cases τ <;> simp [bos_single]

end construction

structure Orb (b : Ops V) (ρ : ℝ) (c : Ops V) : Prop where
  adj : ∀ x σ v w, ⟪c x σ v, w⟫ = ⟪v, c (!x) σ w⟫
  car : ∀ x y σ τ v, c x σ (c y τ v) = (if x ≠ y ∧ σ = τ then ρ else 0) • v - c y τ (c x σ v)
  cb : ∀ x σ y τ v, c x σ (b y τ v) = b y τ (c x σ v)

/-- The sites not yet absorbed: their Hamiltonian `R`, and the orbital `g` that couples to the others. -/
structure Rest (b g : Ops V) (R : V →ₗ[ℝ] V) (ρ : ℝ) : Prop where
  hb : Bose b
  hg : Orb b ρ g
  Rb : ∀ x σ v, R (b x σ v) = b x σ (R v)
  Rs : ∀ v w, ⟪R v, w⟫ = ⟪v, R w⟫

structure Site (b c g : Ops V) (R : V →ₗ[ℝ] V) (ρ : ℝ) : Prop extends Rest b g R ρ where
  hc : Orb b 1 c
  cg : ∀ x σ y τ v, c x σ (g y τ v) = -g y τ (c x σ v)
  cR : ∀ x σ v, c x σ (R v) = R (c x σ v)

variable {b c g : Ops V} {R : V →ₗ[ℝ] V} {ρ D : ℝ} {v w : V}

theorem Orb.order (h : Orb b ρ c) : (∀ x σ v, c x σ (c x σ v) = 0) ∧
    (∀ x v, c x 1 (c x 0 v) = -c x 0 (c x 1 v)) ∧
    ∀ σ τ v, c false σ (c true τ v) = (if σ = τ then ρ • v else 0) - c true τ (c false σ v) := by
  refine ⟨fun x σ v => ?_, fun x v => ?_, fun σ τ v => ?_⟩
  --> x : Bool;  σ : Fin 2;  v : V  ⊢ (c x σ) ((c x σ) v) = 0
  · have := h.car x x σ σ v
    --> this : (c x σ) ((c x σ) v) = (if x ≠ x ∧ σ = σ then ρ else 0) • v - (c x σ) ((c x σ) v)
    simp at this
    --> this : (c x σ) ((c x σ) v) = -(c x σ) ((c x σ) v)
    linear_combination (norm := module) (1 / 2 : ℝ) • this
  --> x : Bool;  v : V  ⊢ (c x 1) ((c x 0) v) = -(c x 0) ((c x 1) v)
  all_goals rw [h.car]; simp

def OO (b g : Ops V) (R : V →ₗ[ℝ] V) : Fin 6 → V →ₗ[ℝ] V :=
  ![R, .id, b true 0 ∘ₗ g false 0 + b true 1 ∘ₗ g false 1,
    b false 0 ∘ₗ g false 1 - b false 1 ∘ₗ g false 0, b false 0 ∘ₗ g true 0 + b false 1 ∘ₗ g true 1,
    b true 0 ∘ₗ g true 1 - b true 1 ∘ₗ g true 0]

def emb (b c : Ops V) : Fin 4 → V →ₗ[ℝ] V := ![.id, c true 0 ∘ₗ c true 1, OO b c 0 4, OO b c 0 5]

def mix (t α : ℝ) (c g : Ops V) : Ops V := fun x σ => t • c x σ + α • g x σ

def hop (c g : Ops V) : V →ₗ[ℝ] V := c true 0 ∘ₗ g false 0 + c true 1 ∘ₗ g false 1

def hloc (P : Par) (c g : Ops V) : V →ₗ[ℝ] V :=
  P.e • hop c c + P.U • c true 1 ∘ₗ c true 0 ∘ₗ c false 0 ∘ₗ c false 1 +
    P.β • (hop c g + hop g c) - P.sh • .id

theorem Bose.bra (h : Bose b) (hD : DD b v = D • v) :
    (∀ x, ⟪v, b true 0 (b false 0 x)⟫ = (D - 1) * ⟪v, x⟫ - ⟪v, b true 1 (b false 1 x)⟫) ∧
    ∀ τ x, ⟪v, b true 0 (b true τ (b false 0 x))⟫ =
      (D - 2) * ⟪v, b true τ x⟫ - ⟪v, b true 1 (b true τ (b false 1 x))⟫ := by
  have a (x) := congrArg (⟪·, x⟫) hD
  --> a : ∀ (x : V), ⟪(DD b) v, x⟫ = ⟪D • v, x⟫
  simp [DD, h.adj] at a
  --> a : ∀ (x : V), ⟪v, (b true 0) ((b false 0) x)⟫ + ⟪v, (b true 1) ((b false 1) x)⟫ + ⟪v, x⟫ = D * ⟪v, x⟫
  refine ⟨fun x => by linarith [a x], fun τ x => ?_⟩
  --> τ : Fin 2;  x : V
  have := a (b true τ x)
  --> this : ⟪v, (b true 0) ((b false 0) ((b true τ) x))⟫ + ⟪v, (b true 1) ((b false 1) ((b true τ) x))⟫ + ⟪v, (b true τ) x⟫ = D * ⟪v, (b true τ) x⟫
  fin_cases τ <;> simp [h.ccr] at this ⊢ <;> linarith

theorem Site.order (S : Site b c g R ρ) (σ : Fin 2) (v : V) :
    (∀ y τ, c false σ (b y τ v) = b y τ (c false σ v)) ∧
    (∀ y τ, b y τ (c true σ v) = c true σ (b y τ v)) ∧
    (∀ y τ, c false σ (g y τ v) = -g y τ (c false σ v)) ∧
    (∀ y τ, g y τ (c true σ v) = -c true σ (g y τ v)) ∧
    c false σ (R v) = R (c false σ v) ∧ R (c true σ v) = c true σ (R v) := by
  simp [S.hc.cb, S.cg, S.cR]

theorem Site.expand (S : Site b c g R ρ) (P : Par) (hv : ∀ σ, c false σ v = 0)
    (hw : ∀ σ, c false σ w = 0) (hD : DD b v = D • v) :
    ∀ p d s, ⟪emb b c p v, OO b (mix P.t P.α c g) (hloc P c g + R) d (emb b c s w)⟫ =
      ∑ r, cf P D r p d s * ⟪v, OO b g R r w⟫ := by
  have h0 (σ x) : ⟪v, c true σ x⟫ = 0 := by rw [ip_comm, S.hc.adj]; /-> ⊢ ⟪x, (c (!true) σ) v⟫ = 0 -/ simp [hv]
  simp only [Fin.sum_univ_six, emb, OO, Matrix.cons_val]
  apply all4 <;> apply all6 <;> apply all4 <;> simp only [Matrix.cons_val] <;> eval_cf <;>
    simp only [mix, hloc, hop, S.hb.adj, S.hc.adj, S.hc.order, S.order, S.hb.same, S.hb.ccr, h0, hw,
      S.hb.bra hD, S.hg.cb, S.Rb, LinearMap.add_apply, LinearMap.sub_apply, LinearMap.smul_apply,
      LinearMap.comp_apply, LinearMap.id_apply, LinearMap.map_add, LinearMap.map_sub,
      LinearMap.map_neg, LinearMap.map_smul, LinearMap.map_zero, add_ip, sub_ip, ip_add, ip_sub,
      ip_neg, ip_smul, ip_zero, Bool.not_true, Bool.not_false, Fin.reduceEq, ↓reduceIte, add_zero,
      zero_add, sub_zero, neg_zero, smul_zero, one_smul, zero_mul, mul_zero] <;> ring

theorem Site.next_adj (S : Site b c g R ρ) (P : Par) (v w : V) :
    ∀ d, ⟪w, OO b (mix P.t P.α c g) (hloc P c g + R) (AD d) v⟫ =
      ⟪v, OO b (mix P.t P.α c g) (hloc P c g + R) d w⟫ := by
  apply all6 <;> rw [ip_comm] <;>
    simp [AD, OO, mix, hloc, hop, S.Rs, S.hb.adj, S.hg.adj, S.hg.cb, S.hc.adj, S.hc.cb]
  --> ⊢ P.β * ⟪v, (g true 0) ((c false 0) w)⟫ + P.β * ⟪v, (g true 1) ((c false 1) w)⟫ + (P.β * ⟪v, (c true 0) ((g false 0) w)⟫ + P.β * ⟪v, (c true 1) ((g false 1) w)⟫) = P.β * ⟪v, (c true 0) ((g false 0) w)⟫ + P.β * ⟪v, (c true 1) ((g false 1) w)⟫ + (P.β * ⟪v, (g true 0) ((c false 0) w)⟫ + P.β * ⟪v, (g true 1) ((c false 1) w)⟫)
  ring

theorem Rest.adj (S : Rest b g R ρ) (v w : V) : ∀ d, ⟪w, OO b g R (AD d) v⟫ = ⟪v, OO b g R d w⟫ := by
  apply all6 <;> rw [ip_comm] <;> simp [AD, OO, S.Rs, S.hb.adj, S.hg.adj, S.hg.cb]

theorem Rest.spin (S : Rest b g R ρ) (v : V) :
    ∀ d, DD b (OO b g R d v) = OO b g R d (DD b v - (dk d : ℝ) • v) := by
  apply all6 <;> simp [OO, DD, dk, S.Rb, S.hg.cb, S.hb.same, S.hb.ccr] <;> module

theorem Site.emb_spin (S : Site b c g R ρ) (v : V) :
    ∀ s, DD b (emb b c s v) = emb b c s (DD b v + (ds s : ℝ) • v) := by
  apply all4 <;> simp [emb, OO, DD, ds, S.hc.cb, S.hb.same, S.hb.ccr] <;> module

theorem Site.split (S : Site b c g R ρ) (hD : DD b v = D • v) (h0 : D ≠ 0) :
    ∃ u : Fin 4 → V, (∀ s σ, c false σ (u s) = 0) ∧ (∀ s, DD b (u s) = (D - ds s) • u s) ∧
      ∑ s, emb b c s (u s) = v := by
  obtain ⟨f, hf⟩ : ∃ f : Fin 4 → V →ₗ[ℝ] V, ∀ s, f s =
      c false 0 ∘ₗ c true 0 ∘ₗ c false 1 ∘ₗ c true 1 ∘ₗ
        ![DD b, c false 1 ∘ₗ c false 0 ∘ₗ DD b, OO b c 0 2, OO b c 0 3] s := ⟨_, fun _ => rfl⟩
  have h1 : ∀ s, DD b (f s v) = f s (DD b v - (ds s : ℝ) • v) := by
    apply all4 <;> simp [hf, OO, DD, ds, S.hc.cb, S.hb.same, S.hb.ccr] <;> module
  have h2 : ∑ s, emb b c s (f s v) = DD b v := by
    simp [Fin.sum_univ_four, hf, emb, OO, DD, S.hc.cb, S.hb.same, S.hb.ccr, S.hc.order]
    module
  refine ⟨fun s => D⁻¹ • f s v, fun s σ => ?_, fun s => ?_, ?_⟩
  --> s : Fin 4;  σ : Fin 2  ⊢ (c false σ) ((fun s => D⁻¹ • (f s) v) s) = 0
  · fin_cases σ <;> simp [hf, S.hc.order.1, S.hc.car false _ 1 0]
  --> s : Fin 4  ⊢ (DD b) ((fun s => D⁻¹ • (f s) v) s) = (D - ↑(ds s)) • (fun s => D⁻¹ • (f s) v) s
  · simp only [map_smul, h1, hD, map_sub]
    --> ⊢ D⁻¹ • (D • (f s) v - ↑(ds s) • (f s) v) = (D - ↑(ds s)) • D⁻¹ • (f s) v
    module
  --> ⊢ ∑ s, (emb b c s) ((fun s => D⁻¹ • (f s) v) s) = v
  · simp [← smul_sum, h2, hD, h0]

def skew (β τ : ℝ) (c g : Ops V) : Ops V := fun x σ => (if x then -β else β) • c x σ + τ • g x σ

theorem Site.norm (S : Site b c g R ρ) (hD : DD b v = D • v) (β τ : ℝ) (w : V) :
    ∑ k, ⟪OO b (skew β τ c g) R (odd k) v, OO b (skew β τ c g) R (odd k) w⟫ =
      2 * D * ((τ ^ 2 * ρ + β ^ 2) * ⟪v, w⟫ + τ * β * ⟪v, (hop c g + hop g c) w⟫) := by
  simp [Fin.sum_univ_four, odd, OO, skew, hop, S.hb.adj, S.hc.adj, S.hg.adj, S.hc.cb, S.hg.cb, S.cg,
    S.hc.order, S.hg.order, S.hb.ccr, S.hb.bra hD]
  ring

theorem Site.skew_adj (S : Site b c g R ρ) (β τ α : ℝ) (R') (v w : V) : ∀ k,
    α * (⟪v, OO b (skew β τ c g) R (odd k) w⟫ + ⟪w, OO b (skew β τ c g) R (AD (odd k)) v⟫) =
      τ * (⟪v, OO b (mix 0 α c g) R' (odd k) w⟫ + ⟪w, OO b (mix 0 α c g) R' (AD (odd k)) v⟫) := by
  apply all4 <;> simp only [ip_comm w] <;>
    simp [AD, odd, OO, skew, mix, S.hb.adj, S.hg.adj, S.hc.adj, S.hg.cb, S.hc.cb] <;> ring

end
end AIM

end

section -- A.Step



/-! One step of the renormalisation, as an inequality in either direction. -/

namespace AIM
open Finset

variable {V : Type} [AddCommGroup V] [Module ℝ V] [Hil V] {b c g : Ops V} {R : V →ₗ[ℝ] V}
  {L : Lvl} {n : Sec → ℕ} {u w : Sec → ℕ → V} {σ ρ : ℝ}

def Good (b : Ops V) (n : Sec → ℕ) (u : Sec → ℕ → V) : Prop :=
  ∀ q i, DD b (u q i) = mult q • u q i ∧ (n q = 0 → u q i = 0)

def Good2 (b c : Ops V) (z : Sec → Fin 4 → ℕ → V) : Prop :=
  ∀ q p i, DD b (z q p i) = mult q • z q p i ∧ ∀ σ, c false σ (z q p i) = 0

theorem OO_zero : OO b g R 0 = R := rfl
theorem OO_one (v) : OO b g R 1 v = v := rfl

theorem Site.join (S : Site b c g R ρ) {v w} (hv : Good2 b c v) (hw : Good2 b c w) (P : Par) (X) :
    form n X (OO b (mix P.t P.α c g) (hloc P c g + R)) (join (emb b c) v) (join (emb b c) w) =
      form2 n X (cf P) (OO b g R) v w :=
  form_join (cf_link P) fun q i q' j p d s => S.expand P (hv q p i).2 (hw q' s j).2 (hv q p i).1 _ _ _

theorem Site.sum_norm (S : Site b c g R ρ) (hu : Good b n u) (Y : Sec → ℕ → ℕ → ℝ) (β τ : ℝ) :
    ∑ q, ∑ k, pair (n (q + KN (odd k))) (n (q + KN (odd k))) (Y (q + KN (odd k)))
      (fun j => OO b (skew β τ c g) R (odd k) (u (q + KN (odd k)) j))
      (fun j => OO b (skew β τ c g) R (odd k) (u (q + KN (odd k)) j)) =
    2 * (τ ^ 2 * ρ + β ^ 2) * ∑ q, mult q * pair (n q) (n q) (Y q) (u q) (u q) +
      2 * τ * β * ∑ q, mult q * pair (n q) (n q) (Y q) (u q) fun j => (hop c g + hop g c) (u q j) := by
  rw [← sum_shift fun k => -KN (odd k)]
  --> ⊢ (∑ q, ∑ a, pair (n (q + -KN (odd a) + KN (odd a))) (n (q + -KN (odd a) + KN (odd a))) (Y (q + -KN (odd a) + KN (odd a))) (fun j => (OO b (skew β τ c g) R (odd a)) (u (q + -KN (odd a) + KN (odd a)) j)) fun j => (OO b (skew β τ c g) R (odd a)) (u (q + -KN (odd a) + KN (odd a)) j)) = …
  simp only [neg_add_cancel_right, pair, mul_sum, ← sum_add_distrib]
  --> ⊢ ∑ x, ∑ a, ∑ x_1 ∈ range (n x), ∑ x_2 ∈ range (n x), Y x x_1 x_2 * ⟪(OO b (skew β τ c g) R (odd a)) (u x x_1), (OO b (skew β τ c g) R (odd a)) (u x x_2)⟫ = ∑ x, ∑ x_1 ∈ range (n x), ∑ x_2 ∈ range (n x), (2 * (τ ^ 2 * ρ + β ^ 2) * (mult x * (Y x x_1 x_2 * ⟪u x x_1, u x x_2⟫)) + 2 * τ * β * (mult x * (Y x x_1 x_2 * ⟪u x x_1, (hop c g + hop g c) (u x x_2)⟫)))
  refine sum_congr rfl fun q _ => sum_comm.trans (sum_congr rfl fun i _ =>
    sum_comm.trans (sum_congr rfl fun j _ => ?_))
  --> q : Sec;  x✝² : q ∈ univ;  i : ℕ;  x✝¹ : i ∈ range (n q);  j : ℕ;  x✝ : j ∈ range (n q)
  --> ⊢ ∑ x, Y q i j * ⟪(OO b (skew β τ c g) R (odd x)) (u q i), (OO b (skew β τ c g) R (odd x)) (u q j)⟫ = 2 * (τ ^ 2 * ρ + β ^ 2) * (mult q * (Y q i j * ⟪u q i, u q j⟫)) + 2 * τ * β * (mult q * (Y q i j * ⟪u q i, (hop c g + hop g c) (u q j)⟫))
  rw [← mul_sum, S.norm (hu q i).1]
  --> ⊢ Y q i j * (2 * mult q * ((τ ^ 2 * ρ + β ^ 2) * ⟪u q i, u q j⟫ + τ * β * …)) = 2 * (τ ^ 2 * ρ + β ^ 2) * (mult q * (Y q i j * ⟪u q i, u q j⟫)) + 2 * τ * β * (mult q * (Y q i j * ⟪u q i, (hop c g + hop g c) (u q j)⟫))
  ring

structure Lvl.Valid (L : Lvl) (σ : ℝ) : Prop where
  inner : ∀ q, L.n q ≠ 0 → Inner q
  inner' : ∀ q, L.n' q ≠ 0 → Inner q
  gain : ∀ q, Pos (range (L.n' q)) (L.gain σ q 0)

theorem Site.core_sum (S : Site b c g R L.ρ) (hR : ∀ v, 0 ≤ ⟪v, R v⟫) (H : L.Valid σ)
    (hu : Good b L.n' u) :
    ∑ q, L.core σ q (fun k j => OO b g R (odd k) (u (q + KN (odd k)) j)) (u q) ≤
      σ * (form L.n' L.bar (OO b g R) u u - form L.n' L.X' (OO b g R) u u) := by
  have h1 := S.sum_norm hu L.y 0 1
  --> h1 : (∑ q, ∑ k, pair (L.n' (q + KN (odd k))) (L.n' (q + KN (odd k))) (L.y (q + KN (odd k))) (fun j => (OO b (skew 0 1 c g) R (odd k)) (u (q + KN (odd k)) j)) fun j => (OO b (skew 0 1 c g) R (odd k)) (u (q + KN (odd k)) j)) = 2 * (1 ^ 2 * L.ρ + 0 ^ 2) * ∑ q, mult q * pair (L.n' q) (L.n' q) (L.y q) (u q) (u q) + 2 * 1 * 0 * ∑ q, mult q * pair (L.n' q) (L.n' q) (L.y q) (u q) fun j => (hop c g + hop g c) (u q j)
  rw [show skew 0 1 c g = g by ext; simp [skew]] at h1
  --> h1 : (∑ q, ∑ k, pair (L.n' (q + KN (odd k))) (L.n' (q + KN (odd k))) (L.y (q + KN (odd k))) (fun j => (OO b g R (odd k)) (u (q + KN (odd k)) j)) fun j => (OO b g R (odd k)) (u (q + KN (odd k)) j)) = …
  have h2 := sum_nonneg (s := univ) fun q _ => (H.gain q).op S.Rs hR (u q)
  --> h2 : 0 ≤ ∑ i, pair (L.n' i) (L.n' i) (L.gain σ i 0) (u i) fun j => R (u i j)
  trans form L.n' (L.gain σ) (OO b g R) u u
  --> ⊢ … ≤ form L.n' (L.gain σ) (OO b g R) u u
  · simp only [form_eq, formOdd, OO_zero, OO_one, Lvl.core, sum_add_distrib, h1, pair_sub,
      pair_mul, sum_sub_distrib, mul_assoc, ← mul_sum]
    linarith
  --> ⊢ form L.n' (L.gain σ) (OO b g R) u u ≤ σ * (form L.n' L.bar (OO b g R) u u - form L.n' L.X' (OO b g R) u u)
  · unfold Lvl.gain
    --> ⊢ form L.n' (fun q d i j => σ * (L.bar q d i j - L.X' q d i j)) (OO b g R) u u ≤ …
    simp only [form, pair_sub, pair_mul, sum_sub_distrib, ← mul_sum, le_refl]

theorem mult_zero {q : Sec} (h : q.1 % 16 = 0) : mult q = 0 := by simp [mult, h]

theorem Inner.ne {q : Sec} (h : Inner q) : mult q ≠ 0 := Nat.cast_ne_zero.2 h.1.ne'

theorem Site.vanish (S : Site b c g R ρ) (H : L.Valid σ) (hu : Good b L.n' u) {q : Sec}
    (h : q.1 % 16 = 0) :
    L.core σ q (fun k j => OO b g R (odd k) (u (q + KN (odd k)) j)) (u q) = 0 := by
  have h1 (i) : u q i = 0 := S.hb.inj _ (by rw [(hu q i).1, mult_zero h, zero_smul])
  have h2 (d j) : OO b g R d (u (q + KN d) j) = 0 := by
    by_cases h3 : L.n' (q + KN d) = 0
    --> h3 : L.n' (q + KN d) = 0
    · rw [(hu _ j).2 h3, map_zero]
    --> h3 : ¬L.n' (q + KN d) = 0
    · apply S.hb.inj
      --> ⊢ (DD b) ((OO b g R d) (u (q + KN d) j)) = 0
      simp [S.spin, (hu _ j).1, mult_KN (.inr (H.inner' _ h3)), mult_zero h]
  simp [Lvl.core, pair, h1, h2]

theorem Good.lift (hu : Good b L.n' u) (h : ∀ q i σ, c false σ (u q i) = 0) :
    Good2 b c (L.lift u) := fun q p i => by
  --> ⊢ (DD b) (L.lift u q p i) = mult q • L.lift u q p i ∧ ∀ (σ : Fin 2), (c false σ) (L.lift u q p i) = 0
  simp [Lvl.lift, h, (hu _ _).1, smul_sum, smul_comm (mult q)]

theorem Site.good (S : Site b c g R ρ) (H : L.Valid σ) {z} (hz : Good2 b c z) :
    Good b L.n fun q i => if L.n q = 0 then 0 else AIM.join (emb b c) z q i := fun q i => by
  --> ⊢ (DD b) ((fun q i => if L.n q = 0 then 0 else AIM.join (emb b c) z q i) q i) = mult q • (fun q i => if L.n q = 0 then 0 else AIM.join (emb b c) z q i) q i ∧ (L.n q = 0 → (fun q i => if L.n q = 0 then 0 else AIM.join (emb b c) z q i) q i = 0)
  by_cases h : L.n q = 0
  --> h : L.n q = 0
  · simp [h]
  --> h : ¬L.n q = 0
  have h2 (s) := mult_SN (q := q - SN s) (s := s) (.inr (by simpa using H.inner q h))
  --> h2 : ∀ (s : Fin 4), mult (q - SN s + SN s) = mult (q - SN s) + ↑(ds s)
  simp only [h, if_false, AIM.join, map_sum, S.emb_spin, (hz _ _ _).1, ← add_smul, ← h2]
  --> ⊢ ∑ x, (emb b c x) (mult (q - SN x + SN x) • z (q - SN x) x i) = mult q • ∑ s, (emb b c s) (z (q - SN s) s i) ∧ (False → ∑ s, (emb b c s) (z (q - SN s) s i) = 0)
  simp [smul_sum]

theorem Site.upper (S : Site b c g R L.ρ) (hR : ∀ v, 0 ≤ ⟪v, R v⟫) (H : L.Valid (-1))
    (h : ∀ q : Sec, q.1 % 16 ≠ 0 → ∀ x (u : ℕ → V), 0 ≤ L.core (-1) q x u)
    (hu : Good b L.n' u) (hc : ∀ q i σ, c false σ (u q i) = 0) :
    ∃ w, Good b L.n w ∧ (∀ q i, w q i = if L.n q = 0 then 0 else AIM.join (emb b c) (L.lift u) q i) ∧
      form L.n L.X (OO b (mix L.P.t L.P.α c g) (hloc L.P c g + R)) w w ≤
        form L.n' L.X' (OO b g R) u u := by
  have h1 := hu.lift hc
  --> h1 : Good2 b c (L.lift u)
  refine ⟨_, S.good H h1, fun _ _ => rfl, ?_⟩
  --> ⊢ (form L.n L.X … (fun q i => if L.n q = 0 then 0 else AIM.join (emb b c) (L.lift u) q i) fun q i => if L.n q = 0 then 0 else AIM.join (emb b c) (L.lift u) q i) ≤ form L.n' L.X' (OO b g R) u u
  rw [form_congr fun q hq i => if_neg hq, ← form_sym (S.next_adj _), S.join h1 h1, L.form2_both]
  --> ⊢ form L.n' L.bar (OO b g R) u u ≤ form L.n' L.X' (OO b g R) u u
  have := (sum_nonneg fun q _ => if hq : q.1 % 16 = 0 then (S.vanish H hu hq).ge
    else h q hq _ _).trans (S.core_sum hR H hu)
  --> this : 0 ≤ -1 * (form L.n' L.bar (OO b g R) u u - form L.n' L.X' (OO b g R) u u)
  linarith

theorem Site.link_nonneg (S : Site b c g R L.ρ) (hR : ∀ v, 0 ≤ ⟪v, R v⟫) (H : L.Valid 1)
    (hτ : 0 < L.τ) (hG : ∀ q, Pos (range (L.n q)) (L.X q 0))
    (hN : ∀ q x (u : ℕ → V), 0 ≤ L.column q x u) (hw : Good b L.n w) :
    0 ≤ form L.n (sym L.X) (fun d => if d = 1 then 0 else
      OO b (mix 0 L.P.α c g) (hloc (L.P.link L.cq) c g + R) d) w w := by
  have h1 := sum_nonneg (s := univ) fun q _ => hN q
    (fun k j => OO b (skew L.P.β L.τ c g) R (odd k) (w (q + KN (odd k)) j)) fun i => L.P.α • w q i
  --> h1 : 0 ≤ ∑ i, L.column i (fun k j => (OO b (skew L.P.β L.τ c g) R (odd k)) (w (i + KN (odd k)) j)) fun i_1 => L.P.α • w i i_1
  have h2 (q) (u v : ℕ → V) :
      mult q * pair (L.n q) (L.n q) (fun i j => sym L.X q 0 i j / mult q) u v =
        pair (L.n q) (L.n q) (sym L.X q 0) u v :=
    (pair_mul _).symm.trans (pair_congr fun i hi j _ => mul_div_cancel₀ _ (H.inner q (by omega)).ne)
  have h3 := formOdd_congr (n := L.n) (X := L.X) (v := w)
    (S.skew_adj L.P.β L.τ L.P.α (hloc (L.P.link L.cq) c g + R))
  --> h3 : L.P.α * formOdd L.n (sym L.X) (OO b (skew L.P.β L.τ c g) R) w = L.τ * formOdd L.n (sym L.X) (OO b (mix 0 L.P.α c g) (hloc (L.P.link L.cq) c g + R)) w
  have h4 (q) : 0 ≤ pair (L.n q) (L.n q) (sym L.X q 0) (w q) fun j => R (w q j) := by
    have a := (hG q).op S.Rs hR (w q)
    --> a : 0 ≤ pair (L.n q) (L.n q) (L.X q 0) (w q) fun j => R (w q j)
    have b := a.trans_eq pair_comm
    --> S : Site b✝ c g R L.ρ;  hw : Good b✝ L.n w
    --> h1 : 0 ≤ ∑ i, L.column i (fun k j => (OO b✝ (skew L.P.β L.τ c g) R (odd k)) (w (i + KN (odd k)) j)) fun i_1 => L.P.α • w i i_1
    --> h3 : L.P.α * formOdd L.n (sym L.X) (OO b✝ (skew L.P.β L.τ c g) R) w = L.τ * formOdd L.n (sym L.X) (OO b✝ (mix 0 L.P.α c g) (hloc (L.P.link L.cq) c g + R)) w
    --> b : 0 ≤ pair (L.n q) (L.n q) (fun i j => L.X q 0 j i) (fun j => R (w q j)) (w q)
    simp only [pair, S.Rs] at a b
    --> a : 0 ≤ ∑ x ∈ range (L.n q), ∑ x_1 ∈ range (L.n q), L.X q 0 x x_1 * ⟪w q x, R (w q x_1)⟫
    --> b : 0 ≤ ∑ x ∈ range (L.n q), ∑ x_1 ∈ range (L.n q), L.X q 0 x_1 x * ⟪w q x, R (w q x_1)⟫
    simp only [pair, sym, mirror, KN_zero, add_zero, div_mul_eq_mul_div, ← sum_div, add_mul,
      sum_add_distrib, show AD 0 = 0 from rfl]
    --> ⊢ 0 ≤ (∑ x ∈ range (L.n q), ∑ x_1 ∈ range (L.n q), L.X q 0 x x_1 * ⟪w q x, R (w q x_1)⟫ + ∑ x ∈ range (L.n q), ∑ x_1 ∈ range (L.n q), L.X q 0 x_1 x * ⟪w q x, R (w q x_1)⟫) / 2
    linarith
  have h5 := mul_nonneg hτ.le (sum_nonneg (s := univ) fun q _ => h4 q)
  --> h5 : 0 ≤ L.τ * ∑ i, pair (L.n i) (L.n i) (sym L.X i 0) (w i) fun j => R (w i j)
  have h6 : ∀ k, odd k ≠ 1 := by decide
  have h7 (v) : (hloc (L.P.link L.cq) c g + R) v = L.P.β • (hop c g + hop g c) v + L.cq • v + R v := by
    simp [hloc, Par.link]
  have h8 : L.τ * L.cq = L.τ ^ 2 * L.ρ + L.P.β ^ 2 + L.P.α ^ 2 * L.ν / 2 := by
    unfold Lvl.cq; field_simp; /-> ⊢ L.τ ^ 2 * L.ρ * 2 + (L.P.β ^ 2 * 2 + L.P.α ^ 2 * L.ν) = 2 * (L.τ ^ 2 * L.ρ + L.P.β ^ 2) + L.P.α ^ 2 * L.ν -/ ring
  simp only [Lvl.column, sum_add_distrib, S.sum_norm hw fun q i j => sym L.X q 0 i j / mult q, h2,
    pair_mul, pair_smul_left, pair_smul_right, ← mul_sum] at h1
  simp only [form_eq, formOdd, h6, if_false, if_true, Fin.reduceEq, OO_zero, h7, pair_add_right,
    pair_smul_right, sum_add_distrib, ← mul_sum, LinearMap.zero_apply,
    show ∀ n X v, pair n n X v (fun _ => (0 : V)) = 0 by simp [pair], sum_const_zero] at h3 ⊢
  --> h3 : (L.P.α * ∑ q, ∑ k, pair (L.n q) (L.n (q + KN (odd k))) (sym L.X q (odd k)) (w q) fun j => (OO b (skew L.P.β L.τ c g) R (odd k)) (w (q + KN (odd k)) j)) = L.τ * ∑ q, ∑ k, pair (L.n q) (L.n (q + KN (odd k))) (sym L.X q (odd k)) (w q) fun j => (OO b (mix 0 L.P.α c g) (hloc (L.P.link L.cq) c g + R) (odd k)) (w (q + KN (odd k)) j)
  --> ⊢ 0 ≤ ((L.P.β * ∑ i, pair (L.n i) (L.n i) (sym L.X i 0) (w i) fun i_1 => (hop c g + hop g c) (w i i_1)) + L.cq * ∑ i, pair (L.n i) (L.n i) (sym L.X i 0) (w i) (w i) + ∑ x, pair (L.n x) (L.n x) (sym L.X x 0) (w x) fun i => R (w x i)) + 0 + ∑ x, ∑ x_1, pair (L.n x) (L.n (x + KN (odd x_1))) (sym L.X x (odd x_1)) (w x) fun j => (OO b (mix 0 L.P.α c g) (hloc (L.P.link L.cq) c g + R) (odd x_1)) (w (x + KN (odd x_1)) j)
  refine nonneg_of_mul_nonneg_right ?_ hτ
  --> ⊢ 0 ≤ L.τ * (… + …)
  linear_combination h1 / 2 + h3 + h5 - (∑ q, pair (L.n q) (L.n q) (sym L.X q 0) (w q) (w q)) * h8

theorem Lvl.Valid.project (H : L.Valid 1) {η : ℝ} (hη : 0 < η) {v} (hv : Good2 b c v)
    (hG : ∀ q, Pos (range (L.n' q)) fun i j => L.X' q 0 i j - if i = j then η else 0) :
    ∃ u, Good b L.n' u ∧ (∀ q i σ, c false σ (u q i) = 0) ∧
      ∀ q, ∀ j < L.n' q, L.overlap q (L.lift u q) j = L.overlap q (v q) j := by
  have (q : Sec) : ∃ Y : ℕ → Fin (L.n' q) → ℝ, ∀ j l : Fin (L.n' q),
      ∑ k ∈ range (L.n' q), L.bar q 0 k j * Y k l = if j = l then 1 else 0 := by
    obtain ⟨Y, h, -⟩ := exists_inv (X := .of fun j k : Fin (L.n' q) => L.bar q 0 k j) hη fun x hx => by
      --> x : Fin (L.n' q) → ℝ;  hx : (Matrix.of fun j k => L.bar q 0 ↑k ↑j).mulVec x = 0  ⊢ η * x ⬝ᵥ x ≤ 0
      have a := (hG q).fin
      --> a : Pos univ fun i j => L.X' q 0 ↑i ↑j - if ↑i = ↑j then η else 0
      simp only [Fin.val_inj] at a
      --> a : Pos univ fun i j => L.X' q 0 ↑i ↑j - if i = j then η else 0
      have b := (H.gain q).fin x
      --> hv : Good2 b✝ c v;  b : 0 ≤ ∑ i, ∑ j, x i * (fun i j => L.gain 1 q 0 ↑i ↑j) i j * x j
      have c := congrArg (x ⬝ᵥ ·) hx
      --> hv : Good2 b✝ c✝ v;  c : x ⬝ᵥ (Matrix.of fun j k => L.bar q 0 ↑k ↑j).mulVec x = x ⬝ᵥ 0
      simp only [Lvl.gain, one_mul] at b
      --> b : 0 ≤ ∑ x_1, ∑ x_2, x x_1 * (L.bar q 0 ↑x_1 ↑x_2 - L.X' q 0 ↑x_1 ↑x_2) * x x_2
      simp only [mul_sub, sub_mul, sum_sub_distrib, sub_nonneg, quad_eq, dotProduct_zero] at b c
      --> b : ∑ x_1, ∑ x_2, x x_1 * L.X' q 0 ↑x_1 ↑x_2 * x x_2 ≤ ∑ x_1, ∑ x_2, x x_1 * L.bar q 0 ↑x_1 ↑x_2 * x x_2
      --> c : ∑ i, ∑ j, x i * Matrix.of (fun j k => L.bar q 0 ↑k ↑j) i j * x j = 0
      refine (a.strict x).trans (b.trans_eq (sum_comm.trans (.trans ?_ c)))
      --> ⊢ ∑ y, ∑ x_1, x x_1 * L.bar q 0 ↑x_1 ↑y * x y = ∑ i, ∑ j, x i * Matrix.of (fun j k => L.bar q 0 ↑k ↑j) i j * x j
      exact sum_congr rfl fun _ _ => sum_congr rfl fun _ _ => by rw [Matrix.of_apply]; /-> x✝³ : Fin (L.n' q);  x✝² : x✝³ ∈ univ;  x✝¹ : Fin (L.n' q);  x✝ : x✝¹ ∈ univ  ⊢ x x✝¹ * L.bar q 0 ↑x✝¹ ↑x✝³ * x x✝³ = x x✝³ * L.bar q 0 ↑x✝¹ ↑x✝³ * x x✝¹ -/ ring
    --> Y : Matrix (Fin (L.n' q)) (Fin (L.n' q)) ℝ;  h : (Matrix.of fun j k => L.bar q 0 ↑k ↑j) * Y = 1
    exact ⟨fun k => if h : k < L.n' q then Y ⟨k, h⟩ else 0, fun j l => by
      --> j l : Fin (L.n' q)
      --> ⊢ ∑ k ∈ range (L.n' q), L.bar q 0 k ↑j * (fun k => if h : k < L.n' q then Y ⟨k, h⟩ else 0) k l = if j = l then 1 else 0
      simpa [sum_range, Matrix.mul_apply, Matrix.one_apply] using congrFun₂ h j l⟩
  choose Y hY using this
  --> Y : (q : Sec) → ℕ → Fin (L.n' q) → ℝ
  --> hY : ∀ (q : Sec) (j l : Fin (L.n' q)), ∑ k ∈ range (L.n' q), L.bar q 0 k ↑j * Y q k l = if j = l then 1 else 0
  refine ⟨fun q k => ∑ l, Y q k l • L.overlap q (v q) l,
    fun q k => ⟨?_, fun h => sum_eq_zero fun l => (l.cast h).elim0⟩, ?_, fun q j hj => ?_⟩
  --> q : Sec;  k : ℕ
  --> ⊢ (DD b) ((fun q k => ∑ l, Y q k l • L.overlap q (v q) ↑l) q k) = mult q • (fun q k => ∑ l, Y q k l • L.overlap q (v q) ↑l) q k
  · simp [Lvl.overlap, (hv _ _ _).1, smul_sum, smul_comm (mult q)]
  --> ⊢ ∀ (q : Sec) (i : ℕ) (σ : Fin 2), (c false σ) ((fun q k => ∑ l, Y q k l • L.overlap q (v q) ↑l) q i) = 0
  · simp [Lvl.overlap, (hv _ _ _).2]
  --> q : Sec;  j : ℕ;  hj : j < L.n' q
  --> ⊢ L.overlap q (L.lift (fun q k => ∑ l, Y q k l • L.overlap q (v q) ↑l) q) j = L.overlap q (v q) j
  · simp only [L.overlap_lift, smul_sum, smul_smul]
    --> ⊢ ∑ x ∈ range (L.n' q), ∑ x_1, (L.bar q 0 x j * Y q x x_1) • L.overlap q (v q) ↑x_1 = L.overlap q (v q) j
    rw [sum_comm]
    --> ⊢ ∑ y, ∑ x ∈ range (L.n' q), (L.bar q 0 x j * Y q x y) • L.overlap q (v q) ↑y = L.overlap q (v q) j
    simp [← sum_smul, hY q ⟨j, hj⟩]

theorem Site.unjoin (S : Site b c g R ρ) (H : L.Valid σ) (hw : Good b L.n w) :
    ∃ v, Good2 b c v ∧ AIM.join (emb b c) v = w := by
  have (q : Sec) (i : ℕ) : ∃ u : Fin 4 → V, (∀ s σ, c false σ (u s) = 0) ∧
      (∀ s, DD b (u s) = mult (q - SN s) • u s) ∧ ∑ s, emb b c s (u s) = w q i := by
    by_cases h : L.n q = 0
    --> h : L.n q = 0
    · exact ⟨0, by simp [(hw q i).2 h]⟩
    --> h : ¬L.n q = 0
    have h2 (s) := mult_SN (q := q - SN s) (s := s) (.inr (by simpa using H.inner q h))
    --> h2 : ∀ (s : Fin 4), mult (q - SN s + SN s) = mult (q - SN s) + ↑(ds s)
    simp only [sub_add_cancel, ← sub_eq_iff_eq_add] at h2
    --> h2 : ∀ (s : Fin 4), mult q - ↑(ds s) = mult (q - SN s)
    simpa only [h2] using S.split (hw q i).1 (H.inner q h).ne
  choose v h1 h2 h3 using this
  --> v : Sec → ℕ → Fin 4 → V;  h1 : ∀ (q : Sec) (i : ℕ) (s : Fin 4) (σ : Fin 2), (c false σ) (v q i s) = 0
  --> h2 : ∀ (q : Sec) (i : ℕ) (s : Fin 4), (DD b) (v q i s) = mult (q - SN s) • v q i s
  --> h3 : ∀ (q : Sec) (i : ℕ), ∑ s, (emb b c s) (v q i s) = w q i
  exact ⟨fun q s i => v (q + SN s) i s, by simp [Good2, h1, h2], by ext q i; /-> q : Sec;  i : ℕ  ⊢ AIM.join (emb b c) (fun q s i => v (q + SN s) i s) q i = w q i -/ simp [AIM.join, h3]⟩

theorem Site.lower (S : Site b c g R L.ρ) (hR : ∀ v, 0 ≤ ⟪v, R v⟫) (H : L.Valid 1)
    (hτ : 0 < L.τ) (hG : ∀ q, Pos (range (L.n q)) (L.X q 0)) {η : ℝ} (hη : 0 < η)
    (hG' : ∀ q, Pos (range (L.n' q)) fun i j => L.X' q 0 i j - if i = j then η else 0)
    (hN : ∀ q x (u : ℕ → V), 0 ≤ L.column q x u)
    (h : ∀ q : Sec, q.1 % 16 ≠ 0 → ∀ x z (u : ℕ → V), 0 ≤ L.core 1 q x u + L.extra q x z u)
    (hw : Good b L.n w) : ∃ u, Good b L.n' u ∧ form L.n' L.X' (OO b g R) u u ≤
      form L.n L.X (OO b (mix L.P.t L.P.α c g) (hloc L.P c g + R)) w w := by
  obtain ⟨v, hv, rfl⟩ := S.unjoin H hw
  --> v : Sec → Fin 4 → ℕ → V;  hv : Good2 b c v;  hw : Good b L.n (AIM.join (emb b c) v)
  --> ⊢ ∃ u, Good b L.n' u ∧ form L.n' L.X' (OO b g R) u u ≤ form L.n L.X … (AIM.join (emb b c) v) (AIM.join (emb b c) v)
  obtain ⟨u, hu, hc, ho⟩ := H.project hη hv hG'
  --> u : Sec → ℕ → V;  hu : Good b L.n' u;  hc : ∀ (q : Sec) (i : ℕ) (σ : Fin 2), (c false σ) (u q i) = 0
  --> ho : ∀ (q : Sec), ∀ j < L.n' q, L.overlap q (L.lift u q) j = L.overlap q (v q) j
  have ha := hu.lift hc
  --> ha : Good2 b c (L.lift u)
  obtain ⟨z, rfl⟩ : ∃ z, v = z + L.lift u := ⟨_, (sub_add_cancel _ _).symm⟩
  --> ⊢ ∃ u_1, Good b L.n' u_1 ∧ form L.n' L.X' (OO b g R) u_1 u_1 ≤ form L.n L.X … (AIM.join (emb b c) (z + L.lift u)) (AIM.join (emb b c) (z + L.lift u))
  have hz : Good2 b c z := fun q p i => by simpa [ha q p i] using hv q p i
  have h1 := Lvl.extra_sum (L := L) (z := z) (O := OO b g R)
    (by simpa [Lvl.overlap, sum_add_distrib] using ho) OO_one u
  --> h1 : form2 L.n (sym L.X) (cf L.P) (OO b g R) z z + 2 * form2 L.n (sym L.X) (cf L.P) (OO b g R) z (L.lift u) = form2 L.n (sym L.X) (fun D r p d s => if d = 1 then 0 else cf (L.P.link L.cq) D r p d s) (OO b g R) z z + ∑ q, L.extra q (fun k j => (OO b g R (odd k)) (u (q + KN (odd k)) j)) (z q) (u q)
  have h2 := S.link_nonneg hR H hτ hG hN (S.good H hz)
  --> h2 : 0 ≤ form L.n (sym L.X) (fun d => if d = 1 then 0 else OO b (mix 0 L.P.α c g) (hloc (L.P.link L.cq) c g + R) d) (fun q i => if L.n q = 0 then 0 else AIM.join (emb b c) z q i) fun q i => if L.n q = 0 then 0 else AIM.join (emb b c) z q i
  rw [form_congr fun q hq i => if_neg hq, form_join (O' := OO b g R)
    (C := fun D r p d s => if d = 1 then 0 else cf (L.P.link L.cq) D r p d s)
    (fun D r p d s => (cf_link (L.P.link L.cq) D r p d s).imp_right fun h => by simp [h])
    fun q i q' j p d s => by
      --> h2 : 0 ≤ form L.n (sym L.X) … (AIM.join (emb b c) z) (AIM.join (emb b c) z);  q : Sec;  i : ℕ
      --> q' : Sec;  j : ℕ;  p : Fin 4;  d : Fin 6;  s : Fin 4
      --> ⊢ ⟪(emb b c p) (z q p i), (if d = 1 then 0 else OO b (mix 0 L.P.α c g) (hloc (L.P.link L.cq) c g + R) d) ((emb b c s) (z q' s j))⟫ = ∑ r, (if d = 1 then 0 else cf (L.P.link L.cq) (mult q) r p d s) * ⟪z q p i, (OO b g R r) (z q' s j)⟫
      split_ifs
      --> h✝ : d = 1
      --> ⊢ ⟪(emb b c p) (z q p i), 0 ((emb b c s) (z q' s j))⟫ = ∑ x, 0 * ⟪z q p i, (OO b g R x) (z q' s j)⟫
      · simp
      --> h✝ : ¬d = 1
      --> ⊢ ⟪(emb b c p) (z q p i), (OO b (mix 0 L.P.α c g) (hloc (L.P.link L.cq) c g + R) d) ((emb b c s) (z q' s j))⟫ = ∑ x, cf (L.P.link L.cq) (mult q) x p d s * ⟪z q p i, (OO b g R x) (z q' s j)⟫
      · exact S.expand (L.P.link L.cq) (hz q p i).2 (hz q' s j).2 (hz q p i).1 _ _ _] at h2
  --> h2 : 0 ≤ form2 L.n (sym L.X) (fun D r p d s => if d = 1 then 0 else cf (L.P.link L.cq) D r p d s) (OO b g R) z z
  have h3 := S.core_sum hR H hu
  --> h3 : ∑ q, L.core 1 q (fun k j => (OO b g R (odd k)) (u (q + KN (odd k)) j)) (u q) ≤ 1 * (form L.n' L.bar (OO b g R) u u - form L.n' L.X' (OO b g R) u u)
  have h4 (q : Sec) : 0 ≤ L.core 1 q (fun k j => OO b g R (odd k) (u (q + KN (odd k)) j)) (u q) +
      L.extra q (fun k j => OO b g R (odd k) (u (q + KN (odd k)) j)) (z q) (u q) := by
    by_cases hq : q.1 % 16 = 0
    --> hq : ↑q % 16 = 0
    · have h (p i) : z q p i = 0 := S.hb.inj _ (by rw [(hz q p i).1, mult_zero hq, zero_smul])
      simp [S.vanish H hu hq, Lvl.extra, pair, h]
    --> hq : ¬↑q % 16 = 0
    · exact h q hq _ _ _
  have h5 := sum_nonneg (s := univ) fun q _ => h4 q
  --> h5 : 0 ≤ ∑ i, (L.core 1 i (fun k j => (OO b g R (odd k)) (u (i + KN (odd k)) j)) (u i) + L.extra i (fun k j => (OO b g R (odd k)) (u (i + KN (odd k)) j)) (z i) (u i))
  have h6 (e) : AIM.join e (z + L.lift u) = AIM.join e z + AIM.join e (L.lift u) := by
    ext q i
    --> q : Sec;  i : ℕ  ⊢ AIM.join e (z + L.lift u) q i = (AIM.join e z + AIM.join e (L.lift u)) q i
    simp [AIM.join, sum_add_distrib]
  refine ⟨u, hu, ?_⟩
  --> ⊢ form L.n' L.X' (OO b g R) u u ≤ …
  rw [← form_sym (S.next_adj _), h6, form_add (S.next_adj _), S.join hz hz, S.join hz ha,
    S.join ha ha, L.form2_both, h1]
  --> ⊢ form L.n' L.X' (OO b g R) u u ≤ form2 L.n (sym L.X) (fun D r p d s => if d = 1 then 0 else cf (L.P.link L.cq) D r p d s) (OO b g R) z z + ∑ q, L.extra q (fun k j => (OO b g R (odd k)) (u (q + KN (odd k)) j)) (z q) (u q) + form L.n' L.bar (OO b g R) u u
  rw [sum_add_distrib] at h5
  --> h5 : 0 ≤ ∑ x, L.core 1 x (fun k j => (OO b g R (odd k)) (u (x + KN (odd k)) j)) (u x) + ∑ x, L.extra x (fun k j => (OO b g R (odd k)) (u (x + KN (odd k)) j)) (z x) (u x)
  linarith

end AIM

end

section -- A.Chain



/-! The finite chain of the certificate, as a sequence of sites. -/

namespace AIM
open Finset Numerics
noncomputable section

variable {V : Type} [AddCommGroup V] [Module ℝ V] [Hil V] {b : Ops V} {c : ℕ → Ops V} {m i j : ℕ}

structure Sys (b : Ops V) (c : ℕ → Ops V) : Prop where
  F : Fermi (unit NB) c
  hb : Bose b
  cb : ∀ i x σ y τ v, c i x σ (b y τ v) = b y τ (c i x σ v)

def gg (c : ℕ → Ops V) (m : ℕ) : Ops V := comb c (range NS) (gv m)

def RR (c : ℕ → Ops V) (m : ℕ) : V →ₗ[ℝ] V := ∑ j ∈ Ico m NS, hloc (PP j) (c j) (gg c (j + 1))

theorem NS_eq : NS = NB + 1 := rfl

theorem gv_zero (h : i < m) : gv m i = 0 := if_pos h

theorem gv_succ (m i) : gv m i = (if i = m then par 0 m else 0) + par 1 m * gv (m + 1) i := by
  obtain h | rfl | h := lt_trichotomy i m
  --> h : i < m
  · simp [gv_zero h, gv_zero (Nat.lt_succ_of_lt h), h.ne]
  --> ⊢ gv i i = (if i = i then par 0 i else 0) + par 1 i * gv (i + 1) i
  · simp [gv]
  --> h : m < i
  · rw [gv, gv, if_neg (by omega), if_neg h.ne', if_neg (by omega),
      show i - m = i - (m + 1) + 1 by omega, prod_range_succ']
    --> ⊢ par 0 i * ((∏ k ∈ range (i - (m + 1)), par 1 (m + (k + 1))) * par 1 (m + 0)) = 0 + par 1 m * (par 0 i * ∏ l ∈ range (i - (m + 1)), par 1 (m + 1 + l))
    ring_nf

theorem gg_succ (h : m < NS) : gg c m = mix (PP m).t (PP m).α (c m) (gg c (m + 1)) := by
  ext x σ v
  --> x : Bool;  σ : Fin 2;  v : V  ⊢ (gg c m x σ) v = (mix (PP m).t (PP m).α (c m) (gg c (m + 1)) x σ) v
  simp [gg, comb_apply, mix, gv_succ m, add_smul, sum_add_distrib, h, PP, smul_sum, mul_smul]

theorem RR_succ (h : m < NS) : RR c m = hloc (PP m) (c m) (gg c (m + 1)) + RR c (m + 1) :=
  sum_eq_sum_Ico_succ_bot h _

theorem unit_eq (h : i < NS) (j) : unit NB i j = if i = j then 1 else 0 := by
  grind [unit, NS_eq]

theorem Sys.cc (S : Sys b c) (h : i ≠ j) (x σ y τ v) : c i x σ (c j y τ v) = -c j y τ (c i x σ v) := by
  rw [S.F.car]
  --> ⊢ (if x ≠ y ∧ σ = τ then unit NB i j else 0) • v - (c j y τ) ((c i x σ) v) = -(c j y τ) ((c i x σ) v)
  simp [unit, h]

theorem Sys.cg (S : Sys b c) (h : i < m) (x σ y τ v) :
    c i x σ (gg c m y τ v) = -gg c m y τ (c i x σ v) := by
  simp only [gg, comb_apply, map_sum, ← sum_neg_distrib]
  --> ⊢ ∑ x_1 ∈ range NS, (c i x σ) (gv m x_1 • (c x_1 y τ) v) = ∑ x_1 ∈ range NS, -(gv m x_1 • (c x_1 y τ) ((c i x σ) v))
  refine sum_congr rfl fun j _ => ?_
  --> j : ℕ;  x✝ : j ∈ range NS  ⊢ (c i x σ) (gv m j • (c j y τ) v) = -(gv m j • (c j y τ) ((c i x σ) v))
  obtain rfl | h1 := eq_or_ne i j
  --> x✝ : i ∈ range NS  ⊢ (c i x σ) (gv m i • (c i y τ) v) = -(gv m i • (c i y τ) ((c i x σ) v))
  · simp [gv_zero h]
  --> h1 : i ≠ j
  · simp [S.cc h1]

theorem Sys.orb (S : Sys b c) (m) : Orb b (rho m) (gg c m) := by
  have F := S.F.map (range NS) gv
  --> F : Fermi (fun k l => ∑ i ∈ range NS, ∑ j ∈ range NS, gv k i * unit NB i j * gv l j) fun k => comb c (range NS) (gv k)
  refine ⟨F.adj m, fun x y σ τ v => (F.car m m x y σ τ v).trans ?_, by simp [gg, comb, S.cb]⟩
  --> x y : Bool;  σ τ : Fin 2;  v : V
  --> ⊢ (if x ≠ y ∧ σ = τ then ∑ i ∈ range NS, ∑ j ∈ range NS, gv m i * unit NB i j * gv m j else 0) • v - (comb c (range NS) (gv m) y τ) ((comb c (range NS) (gv m) x σ) v) = (if x ≠ y ∧ σ = τ then rho m else 0) • v - (gg c m y τ) ((gg c m x σ) v)
  congr 3
  --> ⊢ ∑ i ∈ range NS, ∑ j ∈ range NS, gv m i * unit NB i j * gv m j = rho m
  exact sum_congr rfl fun i hi => by simp [unit_eq (mem_range.1 hi), hi]

theorem Sys.site (S : Sys b c) (h : m < NS) :
    Site b (c m) (gg c (m + 1)) (RR c (m + 1)) (rho (m + 1)) where
  hb := S.hb
  hg := S.orb _
  Rb x σ v := by
    --> ⊢ (RR c (m + 1)) ((b x σ) v) = (b x σ) ((RR c (m + 1)) v)
    simp only [RR, LinearMap.sum_apply, map_sum]
    --> ⊢ ∑ d ∈ Ico (m + 1) NS, (hloc (PP d) (c d) (gg c (d + 1))) ((b x σ) v) = ∑ x_1 ∈ Ico (m + 1) NS, (b x σ) ((hloc (PP x_1) (c x_1) (gg c (x_1 + 1))) v)
    exact sum_congr rfl fun j _ => by simp [hloc, hop, S.cb, (S.orb _).cb]
  Rs v w := by
    --> ⊢ ⟪(RR c (m + 1)) v, w⟫ = ⟪v, (RR c (m + 1)) w⟫
    simp only [RR, LinearMap.sum_apply, ip_sum, sum_ip]
    --> ⊢ ∑ i ∈ Ico (m + 1) NS, ⟪(hloc (PP i) (c i) (gg c (i + 1))) v, w⟫ = ∑ i ∈ Ico (m + 1) NS, ⟪v, (hloc (PP i) (c i) (gg c (i + 1))) w⟫
    exact sum_congr rfl fun j _ => by simp [hloc, hop, S.F.adj, (S.orb _).adj]; /-> j : ℕ;  x✝ : j ∈ Ico (m + 1) NS  ⊢ (long) -/ ring
  hc := ⟨S.F.adj m, fun x y σ τ v => by rw [S.F.car, unit_eq h, if_pos rfl], S.cb m⟩
  cg := S.cg m.lt_succ_self
  cR x σ v := by
    --> ⊢ (c m x σ) ((RR c (m + 1)) v) = (RR c (m + 1)) ((c m x σ) v)
    simp only [RR, LinearMap.sum_apply, map_sum]
    --> ⊢ ∑ x_1 ∈ Ico (m + 1) NS, (c m x σ) ((hloc (PP x_1) (c x_1) (gg c (x_1 + 1))) v) = ∑ d ∈ Ico (m + 1) NS, (hloc (PP d) (c d) (gg c (d + 1))) ((c m x σ) v)
    refine sum_congr rfl fun j hj => ?_
    --> j : ℕ;  hj : j ∈ Ico (m + 1) NS
    --> ⊢ (c m x σ) ((hloc (PP j) (c j) (gg c (j + 1))) v) = (hloc (PP j) (c j) (gg c (j + 1))) ((c m x σ) v)
    have h : m < j := (mem_Ico.1 hj).1
    simp [hloc, hop, S.cc h.ne, S.cg (Nat.lt_add_one_of_lt h)]

theorem Sys.energy (S : Sys b c) (m) (v : V) :
    ⟪v, RR c m v⟫ = (if m = 0 then 3 * docc (c 0) v else 0) +
      ∑ i ∈ Ico m NS, ∑ j ∈ Ico m NS, hc i j * corr c v i j - KK m * ⟪v, v⟫ := by
  have h1 (i j) : ⟪v, hop (c i) (c j) v⟫ = corr c v i j := by simp [hop, corr, S.F.adj]
  have h2 (i k) : ⟪v, (hop (c i) (gg c k) + hop (gg c k) (c i)) v⟫ =
      ∑ j ∈ range NS, gv k j * (corr c v i j + corr c v j i) := by
    simp [← h1, hop, gg, comb, mul_add, sum_add_distrib]
  have h3 : ∀ i ∈ Ico m NS, ⟪v, hloc (PP i) (c i) (gg c (i + 1)) v⟫ =
      par 3 i * corr c v i i + (if i = 0 then 3 * docc (c i) v else 0) +
      par 2 i * ∑ j ∈ Ico m NS, gv (i + 1) j * (corr c v i j + corr c v j i) - par 4 i * ⟪v, v⟫ := by
    intro i hi
    --> i : ℕ;  hi : i ∈ Ico m NS
    rw [sum_subset (s₂ := range NS) (by grind) fun j _ _ => by rw [gv_zero (by grind), zero_mul],
      ← h2, ← h1]
    --> ⊢ … = (par 3 i * ⟪v, (hop (c i) (c i)) v⟫ + …) + par 2 i * ⟪v, (hop (c i) (gg c (i + 1)) + hop (gg c (i + 1)) (c i)) v⟫ - par 4 i * ⟪v, v⟫
    simp [hloc, PP, docc, S.F.adj, -ite_smul, mul_add]
  rw [RR, LinearMap.sum_apply, ip_sum, sum_congr rfl h3, KK, ← sum_Ico_eq_sum_range]
  --> ⊢ ∑ x ∈ Ico m NS, ((par 3 x * corr c v x x + if x = 0 then 3 * docc (c x) v else 0) + par 2 x * ∑ j ∈ Ico m NS, gv (x + 1) j * (corr c v x j + corr c v j x) - par 4 x * ⟪v, v⟫) = … - (∑ k ∈ Ico m NS, par 4 k) * ⟪v, v⟫
  simp only [hc, mul_sum, sum_mul, add_mul, mul_add, sum_add_distrib, sum_sub_distrib, mul_assoc]
  rw [sum_comm (f := fun i j => par 2 j * _)]
  simp [NS_eq, -mem_Ico, show 0 ∈ Ico m (NB + 1) ↔ m = 0 by simp]
  ring

theorem Sys.total (S : Sys b c) (v : V) : ⟪v, RR c 0 v⟫ = En c NB hc v - KK 0 * ⟪v, v⟫ := by
  simp [S.energy, En, NS_eq]

def Tail : Prop := ∀ m, m < NS → Pos (range (NB - m)) (Numerics.negPart m) ∧
  (Pos (range (NB - m)) fun i j => Numerics.negPart m i j + hc (m + 1 + i) (m + 1 + j)) ∧
  KK (m + 1) + 2 * ∑ i ∈ range (NB - m), Numerics.negPart m i i ≤ 0

theorem Sys.tail (S : Sys b c) (T : Tail) (h : m < NS) (v : V) : 0 ≤ ⟪v, RR c (m + 1) v⟫ := by
  obtain ⟨h1, h2, h3⟩ := T m h
  --> h1 : Pos (range (NB - m)) (Numerics.negPart m)
  --> h2 : Pos (range (NB - m)) fun i j => Numerics.negPart m i j + hc (m + 1 + i) (m + 1 + j)
  --> h3 : KK (m + 1) + 2 * ∑ i ∈ range (NB - m), Numerics.negPart m i i ≤ 0
  have a := add_nonneg (h1.vec fun i => c (m + 1 + i) true 0 v)
    (h1.vec fun i => c (m + 1 + i) true 1 v)
  --> a : 0 ≤ ∑ i ∈ range (NB - m), ∑ j ∈ range (NB - m), Numerics.negPart m i j * ⟪(c (m + 1 + i) true 0) v, (c (m + 1 + j) true 0) v⟫ + ∑ i ∈ range (NB - m), ∑ j ∈ range (NB - m), Numerics.negPart m i j * ⟪(c (m + 1 + i) true 1) v, (c (m + 1 + j) true 1) v⟫
  have b := add_nonneg (h2.vec fun i => c (m + 1 + i) false 0 v)
    (h2.vec fun i => c (m + 1 + i) false 1 v)
  --> S : Sys b✝ c
  --> b : 0 ≤ ∑ i ∈ range (NB - m), ∑ j ∈ range (NB - m), (Numerics.negPart m i j + hc (m + 1 + i) (m + 1 + j)) * ⟪(c (m + 1 + i) false 0) v, (c (m + 1 + j) false 0) v⟫ + ∑ i ∈ range (NB - m), ∑ j ∈ range (NB - m), (Numerics.negPart m i j + hc (m + 1 + i) (m + 1 + j)) * ⟪(c (m + 1 + i) false 1) v, (c (m + 1 + j) false 1) v⟫
  have e : ∑ i ∈ range (NB - m), ∑ j ∈ range (NB - m),
      Numerics.negPart m i j * (unit NB (m + 1 + i) (m + 1 + j) * ⟪v, v⟫) =
      (∑ i ∈ range (NB - m), Numerics.negPart m i i) * ⟪v, v⟫ := by
    rw [sum_mul]
    --> ⊢ … = ∑ i ∈ range (NB - m), Numerics.negPart m i i * ⟪v, v⟫
    exact sum_congr rfl fun i hi => by simp [unit, show m + 1 + i ≤ NB by grind, hi]
  rw [S.energy, if_neg m.succ_ne_zero]
  --> ⊢ 0 ≤ 0 + ∑ i ∈ Ico (m + 1) NS, ∑ j ∈ Ico (m + 1) NS, hc i j * corr c v i j - KK (m + 1) * ⟪v, v⟫
  simp only [sum_Ico_eq_sum_range, NS_eq, Nat.add_sub_add_right, S.F.hole, corr, Fin.sum_univ_two,
    mul_sub, mul_add, add_mul, sum_add_distrib, sum_sub_distrib, e] at a b ⊢
  --> a : 0 ≤ (∑ i ∈ range (NB - m), Numerics.negPart m i i) * ⟪v, v⟫ - ∑ x ∈ range (NB - m), ∑ x_1 ∈ range (NB - m), Numerics.negPart m x x_1 * ⟪(c (m + 1 + x) false 0) v, (c (m + 1 + x_1) false 0) v⟫ + ((∑ i ∈ range (NB - m), Numerics.negPart m i i) * ⟪v, v⟫ - ∑ x ∈ range (NB - m), ∑ x_1 ∈ range (NB - m), Numerics.negPart m x x_1 * ⟪(c (m + 1 + x) false 1) v, (c (m + 1 + x_1) false 1) v⟫)
  --> ⊢ 0 ≤ 0 + (∑ x ∈ range (NB - m), ∑ x_1 ∈ range (NB - m), hc (m + 1 + x) (m + 1 + x_1) * ⟪(c (m + 1 + x) false 0) v, (c (m + 1 + x_1) false 0) v⟫ + ∑ x ∈ range (NB - m), ∑ x_1 ∈ range (NB - m), hc (m + 1 + x) (m + 1 + x_1) * ⟪(c (m + 1 + x) false 1) v, (c (m + 1 + x_1) false 1) v⟫) - KK (m + 1) * ⟪v, v⟫
  linarith [mul_le_mul_of_nonneg_right h3 (ip_nonneg v)]

theorem hc_comm (i j) : hc i j = hc j i := by unfold hc; /-> ⊢ (if i = j then par 3 i else 0) + par 2 i * gv (i + 1) j + par 2 j * gv (j + 1) i = (if j = i then par 3 j else 0) + par 2 j * gv (j + 1) i + par 2 i * gv (i + 1) j -/ grind

theorem hc_zero : hc 0 0 = par 3 0 := by simp [hc, gv]

end
end AIM

end

section -- A.Tables


/-! The tables of the numerical program hold the matrices of `Lvl`. -/

namespace AIM
open Finset Numerics

attribute [local irreducible] pos loc um uq ud us ui uj valA

theorem by_stage {P : ℕ → Prop} (h : ∀ k ∈ [0, 1, 2, 3, 4, 5, 6, 7, 8, 9, 10, 11, 12, 13, 14, 15, 16,
    17, 18, 19, 20, 21, 22, 23, 24, 25, 26, 27, 28, 29, 30, 31], P k) (m : ℕ) : P (m % 32) :=
  h _ (List.mem_range.2 (m.mod_lt (y := 32) (by simp)))

structure Stage (k : ℕ) (raw op half full bar : ℕ → ℝ) : Prop where
  hop : ∀ x, op x = let u := loc 2 k x
    (raw x + raw (pos 2 (um u) (nb (uq u) (ud u)) (adj (ud u)) 0 (uj u) + ui u)) / 2
  hhalf : ∀ x, half x = let u := loc 3 k x
    ∑ l ∈ range (dim (um u) (nb (uq u) (ud u))), op (pos 2 (um u) (uq u) (ud u) 0 (ui u) + l) *
      valA (pos 0 (um u) (dst (nb (uq u) (ud u)) (us u)) 0 (us u) (uj u) + l)
  hfull : ∀ x, full x = let u := loc 4 k x
    ∑ l ∈ range 24, if nb (sn (us u)) (l / 4) = src (kn (ud u)) (l % 4) then
      coef (um u) (uq u % 16) (ud u) (us u) (l / 4) (l % 4) *
        half (pos 3 (um u) (src (uq u) (us u)) (l / 4) (l % 4) (uj u) + ui u) else 0
  hbar : ∀ x, bar x = let u := loc 5 k x
    let f (s : ℕ) := ∑ l ∈ range (dim (um u) (src (uq u) s)),
      valA (pos 0 (um u) (uq u) 0 s (ui u) + l) * full (pos 4 (um u) (uq u) (ud u) s (uj u) + l)
    f 0 + f 1 + f 2 + f 3

theorem stages : ∀ m, ∃ half,
    Stage (m % 32) (rawT (m % 32)) (opT (m % 32)) half (fullT (m % 32)) (barT (m % 32)) := by
  apply by_stage (P := fun k => ∃ half, Stage k (rawT k) (opT k) half (fullT k) (barT k))
  --> ⊢ ∀ k ∈ [0, 1, 2, 3, 4, 5, 6, 7, 8, 9, 10, 11, 12, 13, 14, 15, 16, 17, 18, 19, 20, 21, 22, 23, 24, 25, 26, 27, 28, 29, 30, 31], ∃ half, Stage k (rawT k) (opT k) half (fullT k) (barT k)
  simp only [List.forall_mem_cons]
  refine ⟨⟨half0, ?_⟩, ⟨half1, ?_⟩, ⟨half2, ?_⟩, ⟨half3, ?_⟩, ⟨half4, ?_⟩, ⟨half5, ?_⟩, ⟨half6, ?_⟩, ⟨half7, ?_⟩, ⟨half8, ?_⟩, ⟨half9, ?_⟩, ⟨half10, ?_⟩, ⟨half11, ?_⟩, ⟨half12, ?_⟩, ⟨half13, ?_⟩, ⟨half14, ?_⟩, ⟨half15, ?_⟩, ⟨half16, ?_⟩, ⟨half17, ?_⟩, ⟨half18, ?_⟩, ⟨half19, ?_⟩, ⟨half20, ?_⟩, ⟨half21, ?_⟩, ⟨half22, ?_⟩, ⟨half23, ?_⟩, ⟨half24, ?_⟩, ⟨half25, ?_⟩, ⟨half26, ?_⟩, ⟨half27, ?_⟩, ⟨half28, ?_⟩, ⟨half29, ?_⟩, ⟨half30, ?_⟩, ⟨half31, ?_⟩, by simp⟩ <;>
    (unfold rawT opT fullT barT; simp only [Nat.reduceLT, ↓reduceIte]
     exact ⟨fun _ => rfl, fun _ => rfl, fun _ => rfl, fun _ => rfl⟩)

theorem kn_val : ∀ d : Fin 6, kn d = KN d := by decide
theorem sn_val : ∀ s : Fin 4, sn s = SN s := by decide
theorem adj_val : ∀ d : Fin 6, adj d = AD d := by decide
theorem odd_val : ∀ k : Fin 4, k.1 + 2 = odd k := by decide
theorem nb_val (q : Sec) (d : Fin 6) : nb q d = (q + KN d).1 := by rw [nb, kn_val, Fin.val_add]
theorem src_val (q : Sec) (s : Fin 4) : src q s = (q + SN s).1 := by rw [src, sn_val, Fin.val_add]
theorem dst_val (q : Sec) (s : Fin 4) : dst q s = (q - SN s).1 := by rw [dst, sn_val, Fin.val_sub]

theorem coef_val (m) (q : Sec) (r d : Fin 6) (p s : Fin 4) :
    coef m (q.1 % 16) r p d s = cf (PP m) (mult q) r p d s := rfl

noncomputable abbrev LV (m : ℕ) : Lvl :=
  ⟨PP m, fun q => dim m q, fun q => dim (m + 1) q, fun q d => raw m q d, fun q d => raw (m + 1) q d,
    fun q s j l => valA (pos 0 m q 0 s j + l), fun q => yy (m + 1) q, rho (m + 1), par 5 m, par 6 m,
    par 7 m⟩

structure Layout : Prop where
  cell : ∀ m, m < NS + 1 → ∀ t, t < 7 → ∀ q, q < 256 → ∀ d, d < 6 → ∀ s, s < 4 →
    ∀ i, i < rows t m q d s → ∀ j, j < cols t m q d s →
      isAt (loc t (stage t m) (pos t m q d s i + j)) m q d s i j = 1
  block : ∀ m, m < NS + 1 → ∀ z, z < 2 → ∀ q, q < 256 → ∀ b, b < 9 → ∀ i, i < bsz z m q b →
    blk z m q (boff z m q b + i) = b
  inner : ∀ m, m < NS + 1 → ∀ q : Sec, dim m q ≠ 0 → Inner q

variable {m i j : ℕ} {q : Sec} {d r : Fin 6} {p s : Fin 4}

theorem Layout.at (T : Layout) (hm : m < NS) (t : ℕ) (q : Sec) (d : Fin 6) (s : Fin 4) (i j : ℕ)
    (h : t < 7 ∧ i < rows t m q d s ∧ j < cols t m q d s) :
    let u := loc t (if t < 2 ∨ t = 6 then 0 else m % 32) (pos t m q d s i + j)
    um u = m ∧ uq u = q ∧ ud u = d ∧ us u = s ∧ ui u = i ∧ uj u = j := by
  have := T.cell m (by omega) t h.1 q q.2 d d.2 s s.2 i h.2.1 j h.2.2
  --> this : isAt (loc t (stage t m) (pos t m (↑q) (↑d) (↑s) i + j)) m (↑q) (↑d) (↑s) i j = 1
  exact (Ne.ite_eq_left_iff one_ne_zero).1 this

theorem Layout.op (T : Layout) (hm : m < NS) (hi : i < dim m q) (hj : j < dim m (q + KN d).1) :
    op m q d i j = sym (LV m).X q d i j := by
  obtain ⟨half, S⟩ := stages m
  --> half : ℕ → ℝ;  S : Stage (m % 32) (rawT (m % 32)) (opT (m % 32)) half (fullT (m % 32)) (barT (m % 32))
  have := T.at hm 2 q d 0 i j (by simp [rows, cols, nb_val, hi, hj])
  --> this : have u := loc 2 (if 2 < 2 ∨ 2 = 6 then 0 else m % 32) (pos 2 m (↑q) (↑d) (↑0) i + j); um u = m ∧ uq u = ↑q ∧ ud u = ↑d ∧ us u = ↑0 ∧ ui u = i ∧ uj u = j
  simp at this
  --> this : um (loc 2 (m % 32) (pos 2 m (↑q) (↑d) 0 i + j)) = m ∧ uq (loc 2 (m % 32) (pos 2 m (↑q) (↑d) 0 i + j)) = ↑q ∧ ud (loc 2 (m % 32) (pos 2 m (↑q) (↑d) 0 i + j)) = ↑d ∧ us (loc 2 (m % 32) (pos 2 m (↑q) (↑d) 0 i + j)) = 0 ∧ ui (loc 2 (m % 32) (pos 2 m (↑q) (↑d) 0 i + j)) = i ∧ uj (loc 2 (m % 32) (pos 2 m (↑q) (↑d) 0 i + j)) = j
  rw [Numerics.op, S.hop]
  --> ⊢ (let u := loc 2 (m % 32) (pos 2 m (↑q) (↑d) 0 i + j); (rawT (m % 32) (pos 2 m (↑q) (↑d) 0 i + j) + rawT (m % 32) (pos 2 (um u) (nb (uq u) (ud u)) (adj (ud u)) 0 (uj u) + ui u)) / 2) = sym (LV m).X q d i j
  simp only [this, nb_val, adj_val, sym, mirror, raw]

theorem sum24 (f : ℕ → ℕ → ℝ) : ∑ l ∈ range 24, f (l / 4) (l % 4) = ∑ d : Fin 6, ∑ s : Fin 4, f d s := by
  simp [sum_range_succ, Fin.sum_univ_six, Fin.sum_univ_four, add_assoc]

theorem Layout.full (T : Layout) (hm : m < NS) (hi : i < dim m (q + SN p).1)
    (hj : j < dim (m + 1) (q + KN r).1) : full m q r p i j = (LV m).full q r p i j := by
  obtain ⟨half, S⟩ := stages m
  --> half : ℕ → ℝ;  S : Stage (m % 32) (rawT (m % 32)) (opT (m % 32)) half (fullT (m % 32)) (barT (m % 32))
  have := T.at hm 4 q r p j i (by simp [rows, cols, nb_val, src_val, hi, hj])
  --> this : have u := loc 4 (if 4 < 2 ∨ 4 = 6 then 0 else m % 32) (pos 4 m (↑q) (↑r) (↑p) j + i); um u = m ∧ uq u = ↑q ∧ ud u = ↑r ∧ us u = ↑p ∧ ui u = j ∧ uj u = i
  simp at this
  --> this : um (loc 4 (m % 32) (pos 4 m (↑q) (↑r) (↑p) j + i)) = m ∧ uq (loc 4 (m % 32) (pos 4 m (↑q) (↑r) (↑p) j + i)) = ↑q ∧ ud (loc 4 (m % 32) (pos 4 m (↑q) (↑r) (↑p) j + i)) = ↑r ∧ us (loc 4 (m % 32) (pos 4 m (↑q) (↑r) (↑p) j + i)) = ↑p ∧ ui (loc 4 (m % 32) (pos 4 m (↑q) (↑r) (↑p) j + i)) = j ∧ uj (loc 4 (m % 32) (pos 4 m (↑q) (↑r) (↑p) j + i)) = i
  rw [Numerics.full, S.hfull]
  --> ⊢ (let u := loc 4 (m % 32) (pos 4 m (↑q) (↑r) (↑p) j + i); ∑ l ∈ range 24, if nb (sn (us u)) (l / 4) = src (kn (ud u)) (l % 4) then coef (um u) (uq u % 16) (ud u) (us u) (l / 4) (l % 4) * half (pos 3 (um u) (src (uq u) (us u)) (l / 4) (l % 4) (uj u) + ui u) else 0) = (LV m).full q r p i j
  simp only [this]
  --> ⊢ (∑ x ∈ range 24, if nb (sn ↑p) (x / 4) = src (kn ↑r) (x % 4) then coef m (↑q % 16) (↑r) (↑p) (x / 4) (x % 4) * half (pos 3 m (src ↑q ↑p) (x / 4) (x % 4) i + j) else 0) = (LV m).full q r p i j
  refine (sum24 fun d s => if nb (sn p) d = src (kn r) s then
    coef m (q.1 % 16) r p d s * half (pos 3 m (src q p) d s i + j) else 0).trans
    (sum_congr rfl fun d _ => sum_congr rfl fun s _ => ?_)
  --> d : Fin 6;  x✝¹ : d ∈ univ;  s : Fin 4;  x✝ : s ∈ univ
  --> ⊢ (if nb (sn ↑p) ↑d = src (kn ↑r) ↑s then coef m (↑q % 16) ↑r ↑p ↑d ↑s * half (pos 3 m (src ↑q ↑p) (↑d) (↑s) i + j) else 0) = cf (LV m).P (mult q) r p d s * ∑ l ∈ range ((LV m).n (q + SN p + KN d)), sym (LV m).X (q + SN p) d i l * (LV m).A (q + KN r) s j l
  simp only [sn_val, kn_val, nb_val, src_val, Fin.val_inj, coef_val]
  --> ⊢ (if SN p + KN d = KN r + SN s then cf (PP m) (mult q) r p d s * half (pos 3 m (↑(q + SN p)) (↑d) (↑s) i + j) else 0) = cf (PP m) (mult q) r p d s * ∑ x ∈ range (dim m ↑(q + SN p + KN d)), sym (fun q d => raw m ↑q ↑d) (q + SN p) d i x * valA (pos 0 m (↑(q + KN r)) 0 (↑s) j + x)
  split_ifs with h
  --> h : SN p + KN d = KN r + SN s
  --> ⊢ cf (PP m) (mult q) r p d s * half (pos 3 m (↑(q + SN p)) (↑d) (↑s) i + j) = cf (PP m) (mult q) r p d s * ∑ x ∈ range (dim m ↑(q + SN p + KN d)), sym (fun q d => raw m ↑q ↑d) (q + SN p) d i x * valA (pos 0 m (↑(q + KN r)) 0 (↑s) j + x)
  · have e : q + SN p + KN d - SN s = q + KN r := by rw [add_assoc, h]; /-> ⊢ q + (KN r + SN s) - SN s = q + KN r -/ abel
    have := T.at hm 3 (q + SN p) d s i j (by simp [rows, cols, nb_val, dst_val, hi, hj, e])
    --> this : have u := loc 3 (if 3 < 2 ∨ 3 = 6 then 0 else m % 32) (pos 3 m (↑(q + SN p)) (↑d) (↑s) i + j); um u = m ∧ uq u = ↑(q + SN p) ∧ ud u = ↑d ∧ us u = ↑s ∧ ui u = i ∧ uj u = j
    simp at this
    --> this : um (loc 3 (m % 32) …) = m ∧ uq (loc 3 (m % 32) (pos 3 m (↑(q + SN p)) (↑d) (↑s) i + j)) = ↑(q + SN p) ∧ ud (loc 3 (m % 32) (pos 3 m (↑(q + SN p)) (↑d) (↑s) i + j)) = ↑d ∧ us (loc 3 (m % 32) (pos 3 m (↑(q + SN p)) (↑d) (↑s) i + j)) = ↑s ∧ ui (loc 3 (m % 32) (pos 3 m (↑(q + SN p)) (↑d) (↑s) i + j)) = i ∧ uj (loc 3 (m % 32) (pos 3 m (↑(q + SN p)) (↑d) (↑s) i + j)) = j
    simp only [S.hhalf, this, nb_val, dst_val, e]
    --> ⊢ cf (PP m) (mult q) r p d s * ∑ x ∈ range (dim m ↑(q + SN p + KN d)), opT (m % 32) (pos 2 m (↑(q + SN p)) (↑d) 0 i + x) * … = cf (PP m) (mult q) r p d s * ∑ x ∈ range (dim m ↑(q + SN p + KN d)), sym (fun q d => raw m ↑q ↑d) (q + SN p) d i x * valA (pos 0 m (↑(q + KN r)) 0 (↑s) j + x)
    exact congrArg _ (sum_congr rfl fun l hl => by rw [← T.op hm hi (mem_range.1 hl), Numerics.op])
  --> h : ¬SN p + KN d = KN r + SN s
  --> ⊢ 0 = cf (PP m) (mult q) r p d s * ∑ x ∈ range (dim m ↑(q + SN p + KN d)), sym (fun q d => raw m ↑q ↑d) (q + SN p) d i x * valA (pos 0 m (↑(q + KN r)) 0 (↑s) j + x)
  · rw [(cf_link _ _ r p d s).resolve_left h, zero_mul]

theorem Layout.bar (T : Layout) (hm : m < NS) (hi : i < dim (m + 1) q)
    (hj : j < dim (m + 1) (q + KN r).1) : bar m q r i j = (LV m).bar q r i j := by
  have key {q : Sec} {r : Fin 6} {i j} (hi : i < dim (m + 1) q) (hj : j < dim (m + 1) (q + KN r).1)
      (hr : r.1 < 4) : barT (m % 32) (pos 5 m q r 0 i + j) = (LV m).bar q r i j := by
    obtain ⟨half, S⟩ := stages m
    --> half : ℕ → ℝ;  S : Stage (m % 32) (rawT (m % 32)) (opT (m % 32)) half (fullT (m % 32)) (barT (m % 32))
    have := T.at hm 5 q r 0 i j (by simp [rows, cols, nb_val, hi, hj, hr])
    --> this : have u := loc 5 (if 5 < 2 ∨ 5 = 6 then 0 else m % 32) (pos 5 m (↑q) (↑r) (↑0) i + j); um u = m ∧ uq u = ↑q ∧ ud u = ↑r ∧ us u = ↑0 ∧ ui u = i ∧ uj u = j
    simp at this
    --> this : um (loc 5 (m % 32) (pos 5 m (↑q) (↑r) 0 i + j)) = m ∧ uq (loc 5 (m % 32) (pos 5 m (↑q) (↑r) 0 i + j)) = ↑q ∧ ud (loc 5 (m % 32) (pos 5 m (↑q) (↑r) 0 i + j)) = ↑r ∧ us (loc 5 (m % 32) (pos 5 m (↑q) (↑r) 0 i + j)) = 0 ∧ ui (loc 5 (m % 32) (pos 5 m (↑q) (↑r) 0 i + j)) = i ∧ uj (loc 5 (m % 32) (pos 5 m (↑q) (↑r) 0 i + j)) = j
    refine .trans ?_ (sum_congr rfl fun p _ => sum_congr rfl fun l hl =>
      congrArg (_ * ·) (T.full hm (mem_range.1 hl) hj))
    --> ⊢ … = ∑ p, ∑ l ∈ range ((LV m).n (q + SN p)), (LV m).A q p i l * Numerics.full m (↑q) (↑r) (↑p) l j
    simp only [S.hbar, this, ← src_val, Fin.sum_univ_four, Numerics.full, Fin.coe_ofNat_eq_mod,
      Nat.reduceMod]
  rw [Numerics.bar, barPos]
  --> ⊢ barT (m % 32) (if 4 ≤ ↑r ∨ ↑r < 2 ∧ i < j then pos 5 m (nb ↑q ↑r) (adj ↑r) 0 j + i else pos 5 m (↑q) (↑r) 0 i + j) = (LV m).bar q r i j
  split_ifs with h
  --> h : 4 ≤ ↑r ∨ ↑r < 2 ∧ i < j
  --> ⊢ barT (m % 32) (pos 5 m (nb ↑q ↑r) (adj ↑r) 0 j + i) = (LV m).bar q r i j
  · rw [nb_val, adj_val, key hj (by simpa [KN_AD]) (by grind [adj_val, adj])]
    --> ⊢ (LV m).bar (q + KN r) (AD r) j i = (LV m).bar q r i j
    exact Lvl.bar_mirror _ (T.inner (m + 1) (by omega) q (by omega)) _ _ _
  --> h : ¬(4 ≤ ↑r ∨ ↑r < 2 ∧ i < j)  ⊢ barT (m % 32) (pos 5 m (↑q) (↑r) 0 i + j) = (LV m).bar q r i j
  · exact key hi hj (by omega)

theorem Layout.valG (T : Layout) (hm : m < NS) (hi : i < dim m (q + SN p).1)
    (hj : j < dim (m + 1) q) : valG (pos 6 m q 0 p i + j) = (LV m).full q 0 p i j := by
  have := T.at hm 6 q 0 p i j (by simp [rows, cols, src_val, hi, hj])
  --> this : have u := loc 6 (if 6 < 2 ∨ 6 = 6 then 0 else m % 32) (pos 6 m (↑q) (↑0) (↑p) i + j); um u = m ∧ uq u = ↑q ∧ ud u = ↑0 ∧ us u = ↑p ∧ ui u = i ∧ uj u = j
  simp at this
  --> this : um (loc 6 0 (pos 6 m (↑q) 0 (↑p) i + j)) = m ∧ uq (loc 6 0 (pos 6 m (↑q) 0 (↑p) i + j)) = ↑q ∧ ud (loc 6 0 (pos 6 m (↑q) 0 (↑p) i + j)) = 0 ∧ us (loc 6 0 (pos 6 m (↑q) 0 (↑p) i + j)) = ↑p ∧ ui (loc 6 0 (pos 6 m (↑q) 0 (↑p) i + j)) = i ∧ uj (loc 6 0 (pos 6 m (↑q) 0 (↑p) i + j)) = j
  rw [← T.full hm hi (by simpa [KN_zero])]
  --> ⊢ Numerics.valG (pos 6 m (↑q) 0 (↑p) i + j) = Numerics.full m (↑q) (↑0) (↑p) i j
  simp only [Numerics.valG, this, Fin.val_zero]

noncomputable def side : ℝ := if LOW = 0 then -1 else 1

theorem Layout.gain (T : Layout) (hm : m < NS) (hi : i < dim (m + 1) q)
    (hj : j < dim (m + 1) (q + KN r).1) : gain m q r i j = (LV m).gain side q r i j := by
  rw [Numerics.gain, T.bar hm hi hj, Lvl.gain, side]
  --> ⊢ (if LOW = 0 then -((LV m).bar q r i j - raw (m + 1) (↑q) (↑r) i j) else (LV m).bar q r i j - raw (m + 1) (↑q) (↑r) i j) = (if LOW = 0 then -1 else 1) * ((LV m).bar q r i j - (LV m).X' q r i j)
  split_ifs <;> simp

theorem Layout.zz (T : Layout) (hm : m < NS) (hi : i < dim m (q + SN p).1)
    (hj : j < dim m (q + SN s).1) : zz m q p s i j = (LV m).zz q p s i j := by
  rw [Numerics.zz, Lvl.zz, sum_range]
  refine congrArg₂ _ (sum_congr rfl fun d _ => ?_) ?_
  --> d : Fin 6;  x✝ : d ∈ univ
  --> ⊢ (if nb (sn ↑p) ↑d = sn ↑s then coefZ m (↑q % 16) ↑p ↑d ↑s * Numerics.op m (src ↑q ↑p) (↑d) i j else 0) = if SN p + KN d = SN s then (cf (LV m).P (mult q) 1 p d s - (LV m).cq * cf (LV m).P (mult q) 0 p d s) * sym (LV m).X (q + SN p) d i j else 0
  · simp only [sn_val, nb_val, src_val, Fin.val_inj]
    --> ⊢ (if SN p + KN d = SN s then coefZ m (↑q % 16) ↑p ↑d ↑s * Numerics.op m (↑(q + SN p)) (↑d) i j else 0) = if SN p + KN d = SN s then (cf (PP m) (mult q) 1 p d s - (LV m).cq * cf (PP m) (mult q) 0 p d s) * sym (fun q d => raw m ↑q ↑d) (q + SN p) d i j else 0
    split_ifs with h
    --> h : SN p + KN d = SN s
    --> ⊢ coefZ m (↑q % 16) ↑p ↑d ↑s * Numerics.op m (↑(q + SN p)) (↑d) i j = (cf (PP m) (mult q) 1 p d s - (LV m).cq * cf (PP m) (mult q) 0 p d s) * sym (fun q d => raw m ↑q ↑d) (q + SN p) d i j
    · rw [T.op hm hi (by rwa [add_assoc, h]), ← coef_val, ← coef_val]
      --> ⊢ coefZ m (↑q % 16) ↑p ↑d ↑s * sym (LV m).X (q + SN p) d i j = (coef m (↑q % 16) ↑1 ↑p ↑d ↑s - (LV m).cq * coef m (↑q % 16) ↑0 ↑p ↑d ↑s) * …
      rfl
    --> h : ¬SN p + KN d = SN s  ⊢ 0 = 0
    · rfl
  --> ⊢ (if i < j then 0 else par 7 m * (tri i j * penalty (pos 6 m (↑q) 0 (↑p) i) (pos 6 m (↑q) 0 (↑s) j) (dim (m + 1) ↑q))) = (LV m).μ * (tri i j * ∑ l ∈ range ((LV m).n' q), (LV m).full q 0 p i l * (LV m).full q 0 s j l)
  split_ifs with h
  --> h : i < j
  --> ⊢ 0 = (LV m).μ * (tri i j * ∑ l ∈ range ((LV m).n' q), (LV m).full q 0 p i l * (LV m).full q 0 s j l)
  · simp [tri, h.not_gt, h.ne']
  --> h : ¬i < j
  --> ⊢ par 7 m * (tri i j * penalty (pos 6 m (↑q) 0 (↑p) i) (pos 6 m (↑q) 0 (↑s) j) (dim (m + 1) ↑q)) = (LV m).μ * (tri i j * ∑ l ∈ range ((LV m).n' q), (LV m).full q 0 p i l * (LV m).full q 0 s j l)
  · refine congrArg _ (congrArg _ (sum_congr rfl fun l hl => ?_))
    --> l : ℕ;  hl : l ∈ range ((LV m).n' q)
    --> ⊢ Numerics.valG (pos 6 m (↑q) 0 (↑p) i + l) * Numerics.valG (pos 6 m (↑q) 0 (↑s) j + l) = …
    rw [T.valG hm hi (mem_range.1 hl), T.valG hm hj (mem_range.1 hl)]

variable {V : Type} [AddCommGroup V] [Module ℝ V] [Hil V]

theorem sum9 (f : ℕ → ℝ) : ∑ b ∈ range 9, f b = ∑ k : Fin 4, f k + ∑ k : Fin 4, f (k.1 + 4) + f 8 := by
  simp [sum_range_succ, Fin.sum_univ_four, add_assoc]

def nine (x z : Fin 4 → ℕ → V) (u : ℕ → V) (b : ℕ) : ℕ → V :=
  if h : b < 4 then x ⟨b, h⟩ else if h : b < 8 then z ⟨b - 4, by omega⟩ else u

theorem nine_index (k : Fin 4) : k.1 < 4 ∧ ¬k.1 + 4 < 4 ∧ k.1 + 4 < 8 ∧ k.1 ≠ 8 ∧
    ∀ l : Fin 4, k.1 ≠ l.1 + 4 := by revert k; /-> ⊢ ∀ (k : Fin 4), ↑k < 4 ∧ ¬↑k + 4 < 4 ∧ ↑k + 4 < 8 ∧ ↑k ≠ 8 ∧ ∀ (l : Fin 4), ↑k ≠ ↑l + 4 -/ decide

macro "eval_blocks" h:ident : tactic => `(tactic| simp only [sum9, bsz, nine, nine_index, ↓reduceIte,
  ↓reduceDIte, Nat.reduceLT, Nat.add_sub_cancel, Fin.eta, odd_val, nb_val, src_val, Fin.val_inj,
  pair_ite, pair_zero, zero_mul, one_mul, sum_const_zero, add_zero, sum_ite_eq, mem_univ] at $h:ident)

theorem Layout.step (T : Layout) (hm : m < NS)
    (h : psd (boff LOW (m + 1) q 9) (stepEntry m q)) (x z : Fin 4 → ℕ → V) (u : ℕ → V) :
    0 ≤ (LV m).core side q x u + LOW * (LV m).extra q x z u := by
  have hL : LOW < 2 := by decide
  have h := Pos.blocks (X := stepBlock m q) (T.block (m + 1) (by omega) _ hL q q.2) h (nine x z u)
  --> h : 0 ≤ ∑ b ∈ range 9, ∑ c ∈ range 9, pair (bsz LOW (m + 1) (↑q) b) (bsz LOW (m + 1) (↑q) c) (stepBlock m (↑q) b c) (nine x z u b) (nine x z u c)
  have e1 (k) (v w : ℕ → V) := pair_congr (v := v) (w := w) fun i hi j hj =>
    T.gain (q := q) (r := k) hm hi hj
  --> e1 : ∀ (k : Fin 6) (v w : ℕ → V), pair (dim (m + 1) ↑q) (dim (m + 1) ↑(q + KN k)) (fun i j => Numerics.gain m (↑q) (↑k) i j) v w = pair (dim (m + 1) ↑q) (dim (m + 1) ↑(q + KN k)) (fun i j => (LV m).gain side q k i j) v w
  have e2 (r p) (v w : ℕ → V) := pair_congr (v := v) (w := w) fun i hi j hj =>
    T.full (q := q) (r := r) (p := p) hm hi hj
  --> e2 : ∀ (r : Fin 6) (p : Fin 4) (v w : ℕ → V), pair (dim m ↑(q + SN p)) (dim (m + 1) ↑(q + KN r)) (fun i j => Numerics.full m (↑q) (↑r) (↑p) i j) v w = pair (dim m ↑(q + SN p)) (dim (m + 1) ↑(q + KN r)) (fun i j => (LV m).full q r p i j) v w
  have e3 (p s) (v w : ℕ → V) := pair_congr (v := v) (w := w) fun i hi j hj =>
    T.zz (q := q) (p := p) (s := s) hm hi hj
  --> e3 : ∀ (p s : Fin 4) (v w : ℕ → V), pair (dim m ↑(q + SN p)) (dim m ↑(q + SN s)) (fun i j => Numerics.zz m (↑q) (↑p) (↑s) i j) v w = pair (dim m ↑(q + SN p)) (dim m ↑(q + SN s)) (fun i j => (LV m).zz q p s i j) v w
  have e4 := e1 1
  --> e4 : ∀ (v w : ℕ → V), pair (dim (m + 1) ↑q) (dim (m + 1) ↑(q + KN 1)) (fun i j => Numerics.gain m (↑q) (↑1) i j) v w = pair (dim (m + 1) ↑q) (dim (m + 1) ↑(q + KN 1)) (fun i j => (LV m).gain side q 1 i j) v w
  have e5 := e2 1
  --> e5 : ∀ (p : Fin 4) (v w : ℕ → V), pair (dim m ↑(q + SN p)) (dim (m + 1) ↑(q + KN 1)) (fun i j => Numerics.full m (↑q) (↑1) (↑p) i j) v w = pair (dim m ↑(q + SN p)) (dim (m + 1) ↑(q + KN 1)) (fun i j => (LV m).full q 1 p i j) v w
  simp only [KN_one, add_zero, Fin.val_one] at e4 e5
  --> e4 : ∀ (v w : ℕ → V), pair (dim (m + 1) ↑q) (dim (m + 1) ↑q) (fun i j => Numerics.gain m (↑q) 1 i j) v w = pair (dim (m + 1) ↑q) (dim (m + 1) ↑q) … v w
  --> e5 : ∀ (p : Fin 4) (v w : ℕ → V), pair (dim m ↑(q + SN p)) (dim (m + 1) ↑q) (fun i j => Numerics.full m (↑q) 1 (↑p) i j) v w = pair (dim m ↑(q + SN p)) (dim (m + 1) ↑q) (fun i j => (LV m).full q 1 p i j) v w
  unfold stepBlock at h
  generalize LOW = l at hL h ⊢
  --> l : ℕ;  hL : l < 2  ⊢ 0 ≤ (LV m).core side q x u + ↑l * (LV m).extra q x z u
  interval_cases l <;> eval_blocks h <;>
    simp only [Lvl.core, Lvl.extra, pair_sub, pair_mul, e1, e2, e3, e4, e5, sum_add_distrib, mult,
      Nat.cast_zero, Nat.cast_one] at h ⊢ <;> linarith

theorem Layout.column (T : Layout) (hm : m < NS) (h : psd (boff 0 m q 9) (normEntry m q))
    (x : Fin 4 → ℕ → V) (u : ℕ → V) : 0 ≤ (LV m).column q x u := by
  have h := Pos.blocks (X := normBlock m q) (T.block m (by omega) 0 (by omega) q q.2) h (nine x x u)
  --> h : 0 ≤ ∑ b ∈ range 9, ∑ c ∈ range 9, pair (bsz 0 m (↑q) b) (bsz 0 m (↑q) c) (normBlock m (↑q) b c) (nine x x u b) (nine x x u c)
  have e1 (q d) (v w : ℕ → V) := pair_congr (v := v) (w := w) fun i hi j hj =>
    T.op (q := q) (d := d) hm hi hj
  --> e1 : ∀ (q : Sec) (d : Fin 6) (v w : ℕ → V), pair (dim m ↑q) (dim m ↑(q + KN d)) (fun i j => Numerics.op m (↑q) (↑d) i j) v w = pair (dim m ↑q) (dim m ↑(q + KN d)) (fun i j => sym (LV m).X q d i j) v w
  have e2 (q) := e1 q 0
  --> e2 : ∀ (q : Sec) (v w : ℕ → V), pair (dim m ↑q) (dim m ↑(q + KN 0)) (fun i j => Numerics.op m (↑q) (↑0) i j) v w = pair (dim m ↑q) (dim m ↑(q + KN 0)) (fun i j => sym (LV m).X q 0 i j) v w
  simp only [KN_zero, add_zero, Fin.val_zero] at e2
  --> e2 : ∀ (q : Sec) (v w : ℕ → V), pair (dim m ↑q) (dim m ↑q) (fun i j => Numerics.op m (↑q) 0 i j) v w = pair (dim m ↑q) (dim m ↑q) (fun i j => sym (fun q d => raw m ↑q ↑d) q 0 i j) v w
  unfold normBlock at h
  --> h : 0 ≤ ∑ b ∈ range 9, ∑ c ∈ range 9, pair (bsz 0 m (↑q) b) (bsz 0 m (↑q) c) (fun i j => if b < 4 then if b = c then Numerics.op m (nb (↑q) (b + 2)) 0 i j / ↑(nb (↑q) (b + 2) % 16) else 0 else if c < 4 then 2 * Numerics.op m (↑q) (c + 2) i j else par 5 m * Numerics.op m (↑q) 0 i j) (nine x x u b) (nine x x u c)
  eval_blocks h
  --> h : 0 ≤ ∑ x_1, pair (dim m ↑(q + KN (odd x_1))) (dim m ↑(q + KN (odd x_1))) (fun i j => Numerics.op m (↑(q + KN (odd x_1))) 0 i j / ↑(↑(q + KN (odd x_1)) % 16)) (x x_1) (x x_1) + (∑ x_1, pair (dim m ↑q) (dim m ↑(q + KN (odd x_1))) (fun i j => 2 * Numerics.op m (↑q) (↑(odd x_1)) i j) u (x x_1) + pair (dim m ↑q) (dim m ↑q) (fun i j => par 5 m * Numerics.op m (↑q) 0 i j) u u)
  simp only [Lvl.column, div_eq_inv_mul, pair_mul, e1, e2, sum_add_distrib, mult] at h ⊢
  --> h : 0 ≤ ∑ x_1, (↑(↑(q + KN (odd x_1)) % 16))⁻¹ * pair (dim m ↑(q + KN (odd x_1))) (dim m ↑(q + KN (odd x_1))) (fun i j => sym (fun q d => raw m ↑q ↑d) (q + KN (odd x_1)) 0 i j) (x x_1) (x x_1) + (∑ x_1, 2 * pair (dim m ↑q) (dim m ↑(q + KN (odd x_1))) (fun i j => sym (fun q d => raw m ↑q ↑d) q (odd x_1) i j) u (x x_1) + par 5 m * pair (dim m ↑q) (dim m ↑q) (fun i j => sym (fun q d => raw m ↑q ↑d) q 0 i j) u u)
  --> ⊢ 0 ≤ ∑ x_1, (↑(↑(q + KN (odd x_1)) % 16))⁻¹ * pair (dim m ↑(q + KN (odd x_1))) (dim m ↑(q + KN (odd x_1))) (sym (fun q d => raw m ↑q ↑d) (q + KN (odd x_1)) 0) (x x_1) (x x_1) + ∑ x_1, 2 * pair (dim m ↑q) (dim m ↑(q + KN (odd x_1))) (sym (fun q d => raw m ↑q ↑d) q (odd x_1)) u (x x_1) + par 5 m * pair (dim m ↑q) (dim m ↑q) (sym (fun q d => raw m ↑q ↑d) q 0) u u
  linarith

end AIM

end

section -- A.Main





/-! The induction along the chain, and the two bounds. -/

namespace AIM
open Finset Numerics

variable {V : Type} [AddCommGroup V] [Module ℝ V] [Hil V] {b : Ops V} {c : ℕ → Ops V} {m : ℕ}

noncomputable def QQ (b : Ops V) (c : ℕ → Ops V) (m : ℕ) (w : Sec → ℕ → V) : ℝ :=
  form (fun q => dim m q) (fun q d => raw m q d) (OO b (gg c m) (RR c m)) w w

structure Cert : Prop where
  lay : Layout
  tail : Tail
  imp : par 3 0 = -1
  dim0 : ∀ q : Sec, dim 0 q = if q.1 = (1 : Sec) then 1 else 0
  raw0 : raw 0 1 0 0 0 = 1 ∧ raw 0 1 1 0 0 = 0
  gain : ∀ m, m < NS → ∀ q, q < 256 → psd (dim (m + 1) q) (gain m q 0)
  step : ∀ x, x < NS * 256 → x % 16 = 0 ∨
    psd (boff LOW (x / 256 + 1) (x % 256) 9) (stepEntry (x / 256) (x % 256))

theorem Cert.valid (C : Cert) (hm : m < NS) : (LV m).Valid side :=
  ⟨C.lay.inner m (by omega), C.lay.inner (m + 1) (by omega), fun q x => (C.gain m hm q q.2 x).trans_eq
    (sum_congr rfl fun i hi => sum_congr rfl fun j hj => by
      --> ⊢ x i * Numerics.gain m (↑q) 0 i j * x j = x i * (LV m).gain side q 0 i j * x j
      rw [← C.lay.gain hm (mem_range.1 hi) (by simpa [KN_zero] using hj), Fin.val_zero])⟩

theorem Cert.ineq (C : Cert) (hm : m < NS) (q : Sec) (hq : q.1 % 16 ≠ 0) (x z) (u : ℕ → V) :
    0 ≤ (LV m).core side q x u + LOW * (LV m).extra q x z u := by
  have := (C.step (m * 256 + q) (by omega)).resolve_left (by omega)
  --> this : psd (boff LOW ((m * 256 + ↑q) / 256 + 1) ((m * 256 + ↑q) % 256) 9) (stepEntry ((m * 256 + ↑q) / 256) ((m * 256 + ↑q) % 256))
  rw [show (m * 256 + q) / 256 = m by omega, show (m * 256 + q) % 256 = q by omega] at this
  --> this : psd (boff LOW (m + 1) (↑q) 9) (stepEntry m ↑q)
  exact C.lay.step hm this x z u

theorem one_state {p : Sec} (hp : p.1 % 16 = 1) (h : ∀ q : Sec, dim m q = if q.1 = p then 1 else 0)
    {v : V} (hv : DD b v = v) : Good b (fun q => dim m q) fun q _ => if q = p then v else 0 := by
  intro q i
  --> q : Sec;  i : ℕ
  --> ⊢ (DD b) ((fun q x => if q = p then v else 0) q i) = mult q • (fun q x => if q = p then v else 0) q i ∧ ((fun q => dim m ↑q) q = 0 → (fun q x => if q = p then v else 0) q i = 0)
  by_cases hq : q = p <;> simp [hq, h, mult, hp, hv]

theorem one_form {p : Sec} (h : ∀ q : Sec, dim m q = if q.1 = p then 1 else 0) (w : Sec → ℕ → V) :
    QQ b c m w = raw m p 0 0 0 * ⟪w p 0, RR c m (w p 0)⟫ + raw m p 1 0 0 * ⟪w p 0, w p 0⟫ := by
  simp only [Fin.val_inj] at h
  --> h : ∀ (q : Sec), dim m ↑q = if q = p then 1 else 0
  have : ∀ k, KN (odd k) ≠ 0 := by decide
  rw [QQ, form, sum_eq_single_of_mem p (mem_univ _) fun q _ hq => by simp [h, hq, pair]]
  --> ⊢ (∑ d, pair (dim m ↑p) (dim m ↑(p + KN d)) (raw m ↑p ↑d) (w p) fun j => (OO b (gg c m) (RR c m) d) (w (p + KN d) j)) = …
  simp [sum_odd, h, pair, KN_zero, KN_one, OO_zero, OO_one, this]

theorem Cert.first (C : Cert) (S : Sys b c) (w : Sec → ℕ → V) :
    QQ b c 0 w = En c NB hc (w 1 0) - KK 0 * ⟪w 1 0, w 1 0⟫ := by
  rw [one_form C.dim0, Fin.val_one, C.raw0.1, C.raw0.2, S.total]
  --> ⊢ 1 * (En c NB hc (w 1 0) - KK 0 * ⟪w 1 0, w 1 0⟫) + 0 * ⟪w 1 0, w 1 0⟫ = …
  ring

theorem Cert.lower (C : Cert) (hL : LOW = 1) (h1 : ∀ q, q < 256 → dim NS q = 0)
    (h2 : ∀ m, m < NS → 0 < par 6 m)
    (h3 : ∀ m, m < NS + 1 → ∀ q, q < 256 →
      Pos (range (dim m q)) fun i j => raw m q 0 i j - if i = j then ETA else 0)
    (h4 : ∀ m, m < NS → ∀ q, q < 256 → psd (boff 0 m q 9) (normEntry m q))
    {E} (H : SAch NB hc E) : KK 0 ≤ E := by
  obtain ⟨V, _, _, _, op, ψ, F, n1, e⟩ := state_of_sach (hc_zero.trans C.imp) (hc_comm · 0) H
  --> V : Type;  w✝² : AddCommGroup V;  w✝¹ : Module ℝ V;  w✝ : Hil V;  op : ℕ → Bool → Fin 2 → V →ₗ[ℝ] V
  --> ψ : V;  F : Fermi (unit NB) op;  n1 : ⟪ψ, ψ⟫ = 1;  e : En op NB hc ψ ≤ E
  obtain ⟨W, _, _, _, c, b, J, F, hb, cb, j1, j2, j3⟩ := F.bosons
  --> W : Type;  w✝² : AddCommGroup W;  w✝¹ : Module ℝ W;  w✝ : Hil W;  c : ℕ → Ops W;  b : Ops W
  --> J : V →ₗ[ℝ] W;  F : Fermi (unit NB) c;  hb : Bose b
  --> cb : ∀ (i : ℕ) (x : Bool) (σ : Fin 2) (y : Bool) (τ : Fin 2) (v : W), (c i x σ) ((b y τ) v) = (b y τ) ((c i x σ) v)
  --> j1 : ∀ (v w : V), ⟪J v, J w⟫ = ⟪v, w⟫
  --> j2 : ∀ (i : ℕ) (x : Bool) (σ : Fin 2) (v : V), (c i x σ) (J v) = J ((op i x σ) v)
  --> j3 : ∀ (v : V), (DD b) (J v) = J v
  have S : Sys b c := ⟨F, hb, cb⟩
  have hs : side = 1 := if_neg (by omega)
  have key (m) (hm : m ≤ NS) : ∀ w, Good b (fun q => dim m q) w → 0 ≤ QQ b c m w := by
    induction hm using Nat.decreasingInduction with
    --> ⊢ ∀ (w : Sec → ℕ → W), Good b (fun q => dim NS ↑q) w → 0 ≤ QQ b c NS w
    | self => simp [QQ, form, pair, h1]
    | of_succ m hm ih =>
      --> hm : m < NS;  ih : ∀ (w : Sec → ℕ → W), Good b (fun q => dim (m + 1) ↑q) w → 0 ≤ QQ b c (m + 1) w
      intro w hw
      --> w : Sec → ℕ → W;  hw : Good b (fun q => dim m ↑q) w
      obtain ⟨u, hu, h⟩ := Site.lower (L := LV m) (S.site hm) (S.tail C.tail hm) (hs ▸ C.valid hm)
        (h2 m hm) (fun q => (h3 m (by omega) q q.2).weaken eta_pos) eta_pos
        (fun q => h3 (m + 1) (by omega) q q.2) (fun q => C.lay.column hm (h4 m hm q q.2))
        (by simpa only [hs, hL, Nat.cast_one, one_mul] using C.ineq (V := W) hm) hw
      --> u : Sec → ℕ → W;  hu : Good b (LV m).n' u
      --> h : form (LV m).n' (LV m).X' (OO b (gg c (m + 1)) (RR c (m + 1))) u u ≤ form (LV m).n (LV m).X (OO b (mix (LV m).P.t (LV m).P.α (c m) (gg c (m + 1))) (hloc (LV m).P (c m) (gg c (m + 1)) + RR c (m + 1))) w w
      rw [QQ, gg_succ hm, RR_succ hm]
      --> ⊢ 0 ≤ form (fun q => dim m ↑q) (fun q d => raw m ↑q ↑d) (OO b (mix (PP m).t (PP m).α (c m) (gg c (m + 1))) (hloc (PP m) (c m) (gg c (m + 1)) + RR c (m + 1))) w w
      exact (ih u hu).trans h
  have := key 0 (by omega) _ (one_state rfl C.dim0 (j3 ψ))
  --> this : 0 ≤ QQ b c 0 fun q x => if q = 1 then J ψ else 0
  rw [C.first S, if_pos rfl, j1, n1, show En c NB hc (J ψ) = En op NB hc ψ by
    simp only [En, docc, corr, j1, j2]] at this
  --> this : 0 ≤ En op NB hc ψ - KK 0 * 1
  linarith

theorem Cert.upper (C : Cert) (hL : LOW = 0) (p : Sec) (hp : p.1 % 16 = 1)
    (h1 : ∀ q : Sec, dim NS q = if q.1 = p then 1 else 0) (h2 : raw NS p 1 0 0 < 0) :
    SAch NB hc (KK 0) := by
  let := fockHil NB
  obtain ⟨ψ, n1, e⟩ := fock_vacuum NB
  --> ψ : Problem.State;  n1 : Problem.dot NB ψ ψ = 1;  e : ∀ (i : ℕ) (σ : Fin 2), (fop NB i false σ) ψ = 0
  obtain ⟨W, _, _, _, c, b, J, F, hb, cb, j1, j2, j3⟩ := (fock_fermi NB).bosons
  --> W : Type;  w✝² : AddCommGroup W;  w✝¹ : Module ℝ W;  w✝ : Hil W;  c : ℕ → Ops W;  b : Ops W
  --> J : Problem.State →ₗ[ℝ] W;  F : Fermi (unit NB) c;  hb : Bose b
  --> cb : ∀ (i : ℕ) (x : Bool) (σ : Fin 2) (y : Bool) (τ : Fin 2) (v : W), (c i x σ) ((b y τ) v) = (b y τ) ((c i x σ) v)
  --> j1 : ∀ (v w : Problem.State), ⟪J v, J w⟫ = ⟪v, w⟫
  --> j2 : ∀ (i : ℕ) (x : Bool) (σ : Fin 2) (v : Problem.State), (c i x σ) (J v) = J ((fop NB i x σ) v)
  --> j3 : ∀ (v : Problem.State), (DD b) (J v) = J v
  have S : Sys b c := ⟨F, hb, cb⟩
  have hs : side = -1 := if_pos hL
  have key (m) (hm : m ≤ NS) : ∃ w, Good b (fun q => dim m q) w ∧
      (∀ k < m, ∀ q i σ, c k false σ (w q i) = 0) ∧ QQ b c m w < 0 := by
    induction hm using Nat.decreasingInduction with
    | self =>
      --> ⊢ ∃ w, Good b (fun q => dim NS ↑q) w ∧ (∀ k < NS, …) ∧ QQ b c NS w < 0
      refine ⟨_, one_state hp h1 (j3 ψ), fun k _ q i σ => by split_ifs <;> simp [j2, e], ?_⟩
      --> ⊢ (QQ b c NS fun q x => if q = p then J ψ else 0) < 0
      simpa [one_form h1, RR, j1, show ⟪ψ, ψ⟫ = 1 from n1]
    | of_succ m hm ih =>
      --> hm : m < NS
      --> ih : ∃ w, Good b (fun q => dim (m + 1) ↑q) w ∧ (∀ k < m + 1, ∀ (q : Sec) (i : ℕ) (σ : Fin 2), (c k false σ) (w q i) = 0) ∧ QQ b c (m + 1) w < 0
      obtain ⟨u, hu, h3, h4⟩ := ih
      --> u : Sec → ℕ → W;  hu : Good b (fun q => dim (m + 1) ↑q) u
      --> h3 : ∀ k < m + 1, ∀ (q : Sec) (i : ℕ) (σ : Fin 2), (c k false σ) (u q i) = 0
      --> h4 : QQ b c (m + 1) u < 0
      obtain ⟨w, hw, h5, h⟩ := Site.upper (L := LV m) (S.site hm) (S.tail C.tail hm) (hs ▸ C.valid hm)
        (fun q hq x u => by
          --> hu : Good b (fun q => dim (m + 1) ↑q) u✝
          --> h3 : ∀ k < m + 1, ∀ (q : Sec) (i : ℕ) (σ : Fin 2), (c k false σ) (u✝ q i) = 0
          --> h4 : QQ b c (m + 1) u✝ < 0;  q : Sec;  hq : ↑q % 16 ≠ 0;  x : Fin 4 → ℕ → W;  u : ℕ → W
          --> ⊢ 0 ≤ (LV m).core (-1) q x u
          simpa only [hs, hL, Nat.cast_zero, zero_mul, add_zero] using C.ineq hm q hq x x u)
        hu (h3 m (by omega))
      --> w : Sec → ℕ → W;  hw : Good b (LV m).n w
      --> h5 : ∀ (q : Sec) (i : ℕ), w q i = if (LV m).n q = 0 then 0 else join (emb b (c m)) ((LV m).lift u) q i
      --> h : form (LV m).n (LV m).X (OO b (mix (LV m).P.t (LV m).P.α (c m) (gg c (m + 1))) (hloc (LV m).P (c m) (gg c (m + 1)) + RR c (m + 1))) w w ≤ form (LV m).n' (LV m).X' (OO b (gg c (m + 1)) (RR c (m + 1))) u u
      refine ⟨w, hw, fun k hk q i σ => ?_, ?_⟩
      --> k : ℕ;  hk : k < m;  q : Sec;  i : ℕ;  σ : Fin 2  ⊢ (c k false σ) (w q i) = 0
      · rw [h5]
        --> ⊢ (c k false σ) (if (LV m).n q = 0 then 0 else join (emb b (c m)) ((LV m).lift u) q i) = 0
        split_ifs <;>
          simp [join, Fin.sum_univ_four, emb, OO, cb, S.cc hk.ne, Lvl.lift, h3 k (by omega)]
      --> ⊢ QQ b c m w < 0
      · rw [QQ, gg_succ hm, RR_succ hm]
        --> ⊢ form (fun q => dim m ↑q) (fun q d => raw m ↑q ↑d) (OO b (mix (PP m).t (PP m).α (c m) (gg c (m + 1))) (hloc (PP m) (c m) (gg c (m + 1)) + RR c (m + 1))) w w < 0
        exact h.trans_lt h4
  obtain ⟨w, -, -, h⟩ := key 0 (by omega)
  --> w : Sec → ℕ → W;  h : QQ b c 0 w < 0
  rw [C.first S, sub_neg] at h
  --> h : En c NB hc (w 1 0) < KK 0 * ⟪w 1 0, w 1 0⟫
  obtain ⟨φ, h3, h4⟩ := normalise F h
  --> φ : W;  h3 : ⟪φ, φ⟫ = 1;  h4 : En c NB hc φ < KK 0
  exact Ach.le (sach_of_state F (hc_zero.trans C.imp) (hc_comm · 0) h3) h4.le

theorem star_iff (E) : NAch (NM + NM) vs hs (E - 2 * ∑ k ∈ range NM, par 9 k) ↔ CAch E :=
  nach_star (v := fun k => 3 / 5 * par 10 k)

theorem model_iff (w E) :
    NAch (nn w) (vv w) (hh w) E ↔ if w = LOW then SAch NB hc E else NAch (NM + NM) vs hs E := by
  unfold nn vv hh
  --> ⊢ NAch (if w = LOW then NB else NM + NM) (fun i => if w = LOW then hc 0 (i + 1) else vs i) (fun i j => if w = LOW then hc (i + 1) (j + 1) else hs i j) E ↔ …
  split_ifs <;> rfl

theorem bounds (h : Facts) : (LOW = 1 → Lower BOUND) ∧ (LOW = 0 → Upper BOUND) := by
  obtain ⟨imp, ⟨s1, s2, s3⟩, s4, sL, sU, tail, hT, bL, bU, cell, block, ⟨d0, r0⟩, eL, eU, gain, hG,
    hN, step, -⟩ := h
  --> imp : par 3 0 = -1;  s1 : 0 < NM
  --> s2 : ∀ a < NM + 1, 0 < par 8 a ∧ par 8 a ≠ 2 ∧ ∀ b < a, par 8 a ≠ par 8 b;  s3 : ∀ k < NM, 0 < par 9 k
  --> s4 : psd NM fun i j => ∑ k ∈ range NM, uu k i * uu k j - gram i j - if i = j then ETA else 0
  --> sL : LOW = 0 ∨ (psd NM fun i j => ∑ k ∈ range NM, uu k i / par 9 k * uu k j - gramI i j - if i = j then ETA else 0) ∧ ∀ k < NM, par 10 k = uu k 0
  --> sU : LOW = 1 ∨ psd (NM + 1) fun i j => border i j - if i = j then ETA else 0
  --> tail : ∀ m < NS, (psd (NB - m) fun i j => Numerics.negPart m i j) ∧ (psd (NB - m) fun i j => Numerics.negPart m i j + hc (m + 1 + i) (m + 1 + j)) ∧ KK (m + 1) + 2 * ∑ i ∈ range (NB - m), Numerics.negPart m i i ≤ 0
  --> hT : psd (nn 1) fun i j => (if i = j then 1 else 0) - ∑ k ∈ range (nn 0), TT i k * TT j k
  --> bL : LOW = 0 ∨ BOUND + 4 * √(9 / 25 * (2 * mom2 NM NM)) + ERR < VAL
  --> bU : LOW = 1 ∨ VAL + ERR + 2 * 1e-28 ≤ BOUND
  --> cell : ∀ m < NS + 1, ∀ t < 7, ∀ q < 256, ∀ d < 6, ∀ s < 4, ∀ i < rows t m q d s, ∀ j < cols t m q d s, isAt (loc t (stage t m) (pos t m q d s i + j)) m q d s i j = 1
  --> block : ∀ m < NS + 1, ∀ z < 2, ∀ q < 256, ∀ b < 9, ∀ i < bsz z m q b, blk z m q (boff z m q b + i) = b
  --> d0 : ∀ q < 256, (dim 0 q = if q = 1 then 1 else 0) ∧ ∀ m < NS + 1, dim m q = 0 ∨ 0 < q % 16 ∧ q % 16 < 15
  --> r0 : raw 0 1 0 0 0 = 1 ∧ raw 0 1 1 0 0 = 0
  --> eL : LOW = 0 ∨ (∀ q < 256, dim NS q = 0) ∧ ∀ m < NS, 0 < par 6 m
  --> eU : LOW = 1 ∨ size 3 < 256 ∧ size 3 % 16 = 1 ∧ (∀ q < 256, dim NS q = if q = size 3 then 1 else 0) ∧ raw NS (size 3) 1 0 0 < 0
  --> gain : ∀ m < NS, ∀ q < 256, psd (dim (m + 1) q) fun i j => Numerics.gain m q 0 i j
  --> hG : LOW = 0 ∨ ∀ m < NS + 1, ∀ q < 256, psd (dim m q) fun i j => raw m q 0 i j - if i = j then ETA else 0
  --> hN : LOW = 0 ∨ ∀ m < NS, ∀ q < 256, psd (boff 0 m q 9) fun i j => normEntry m q i j
  --> step : ∀ x < NS * 256, x % 16 = 0 ∨ psd (boff LOW (x / 256 + 1) (x % 256) 9) fun i j => stepEntry (x / 256) (x % 256) i j
  have S : Star := ⟨s1, s2, s3, s4⟩
  have C : Cert := ⟨⟨cell, block, fun m hm q => ((d0 q q.2).2 m hm).resolve_left⟩, tail, imp,
    fun q => (d0 q q.2).1, r0, gain, step⟩
  have rot (E) (H : NAch (nn 0) (vv 0) (hh 0) E) : NAch (nn 1) (vv 1) (hh 1) (E + ERR) :=
    H.rotate hT
  simp only [model_iff] at rot
  --> rot : ∀ (E : ℝ), (if 0 = LOW then SAch NB hc E else NAch (NM + NM) vs hs E) → if 1 = LOW then SAch NB hc (E + ERR) else NAch (NM + NM) vs hs (E + ERR)
  unfold VAL at bL bU
  --> bL : LOW = 0 ∨ BOUND + 4 * √(9 / 25 * (2 * mom2 NM NM)) + ERR < KK 0 + 1 + 2 * ∑ k ∈ range NM, par 9 k
  --> bU : LOW = 1 ∨ KK 0 + 1 + 2 * ∑ k ∈ range NM, par 9 k + ERR + 2 * 1e-28 ≤ BOUND
  constructor <;> intro hL
  --> hL : LOW = 1  ⊢ Lower BOUND
  · have h : LOW ≠ 0 := by omega
    simp only [if_neg h.symm, if_pos hL.symm] at rot
    --> rot : ∀ (E : ℝ), NAch (NM + NM) vs hs E → SAch NB hc (E + ERR)
    simp only [h, false_or] at sL bL eL hG hN
    --> sL : (psd NM fun i j => ∑ k ∈ range NM, uu k i / par 9 k * uu k j - gramI i j - if i = j then ETA else 0) ∧ ∀ k < NM, par 10 k = uu k 0
    --> bL : BOUND + 4 * √(9 / 25 * (2 * mom2 NM NM)) + ERR < KK 0 + 1 + 2 * ∑ k ∈ range NM, par 9 k
    --> eL : (∀ q < 256, dim NS q = 0) ∧ ∀ m < NS, 0 < par 6 m
    --> hG : ∀ m < NS + 1, ∀ q < 256, psd (dim m q) fun i j => raw m q 0 i j - if i = j then ETA else 0
    --> hN : ∀ m < NS, ∀ q < 256, psd (boff 0 m q 9) fun i j => normEntry m q i j
    refine S.lower (C := KK 0 + 2 * ∑ k ∈ range NM, par 9 k - ERR) sL.1 sL.2 (fun E H => ?_)
      (by linarith only [bL])
    --> E : ℝ;  H : CAch E  ⊢ KK 0 + 2 * ∑ k ∈ range NM, par 9 k - ERR ≤ E
    linarith only [C.lower hL eL.1 eL.2 hG hN (rot _ ((star_iff E).2 H))]
  --> hL : LOW = 0  ⊢ Upper BOUND
  · have h : LOW ≠ 1 := by omega
    simp only [if_neg h.symm, if_pos hL.symm] at rot
    --> rot : ∀ (E : ℝ), SAch NB hc E → NAch (NM + NM) vs hs (E + ERR)
    simp only [h, false_or] at sU bU eU
    --> sU : psd (NM + 1) fun i j => border i j - if i = j then ETA else 0
    --> bU : KK 0 + 1 + 2 * ∑ k ∈ range NM, par 9 k + ERR + 2 * 1e-28 ≤ BOUND
    --> eU : size 3 < 256 ∧ size 3 % 16 = 1 ∧ (∀ q < 256, dim NS q = if q = size 3 then 1 else 0) ∧ raw NS (size 3) 1 0 0 < 0
    obtain ⟨e1, e2, e3, e4⟩ := eU
    --> e1 : size 3 < 256;  e2 : size 3 % 16 = 1;  e3 : ∀ q < 256, dim NS q = if q = size 3 then 1 else 0
    --> e4 : raw NS (size 3) 1 0 0 < 0
    refine S.upper (E := KK 0 + ERR + 2 * ∑ k ∈ range NM, par 9 k) sU ((star_iff _).1 ?_) ?_
    --> ⊢ NAch (NM + NM) vs hs (KK 0 + ERR + 2 * ∑ k ∈ range NM, par 9 k - 2 * ∑ k ∈ range NM, par 9 k)
    · rw [add_sub_cancel_right]
      --> ⊢ NAch (NM + NM) vs hs (KK 0 + ERR)
      exact rot _ (C.upper hL ⟨_, e1⟩ e2 (fun q => e3 q q.2) e4)
    --> ⊢ KK 0 + ERR + 2 * ∑ k ∈ range NM, par 9 k + 2 * border 0 0 + 1 ≤ BOUND
    · rw [border, if_pos rfl, if_pos rfl]
      --> ⊢ KK 0 + ERR + 2 * ∑ k ∈ range NM, par 9 k + 2 * 1e-28 + 1 ≤ BOUND
      linarith only [bU]

end AIM

end

theorem main : Facts → Lower (-0.2292200137486376988738) :=
  fun h => (AIM.bounds h).1 rfl
```

## Numerical facts for the upper bound

These assertions were checked in ball arithmetic. The proof assumes them, as the proposition `Facts` about exact real numbers, with their definitions in the namespace `Numerics`. A body of `...` stands for an array in the certificate.

```python
# Certificate for the binding energy of an Anderson impurity.  LOW = 1 for the lower bound, 0 for the upper.
bits = 128
LOW = 0
BOUND = -0.2292200137486376979003

# Left out here: 1446 repetitive lines, which define size, dim, parD, uD, rotD, negPart, tagD, freq, stream, plain, par, JJ and more.
```

The certificate's arrays, by value or by size: size = [76, 152, 378469100, 193]; dim: 155 × 256; parD: 11 × 153 × 2; uD: 76 × 76 × 2; rotD: 152 × 152 × 2; negPart: 153 × 153 × 153; tagD: 2 × 1141254; freq: 2401 × 512; stream: 2108149; plain: 796428.

The calls to `show` printed:

```text
[2.844457731605826283158722e-24 +/- 2.23e-35]
[-0.2292200137486376979004612 +/- 1.12e-27]
```

## Proof for the upper bound

What is the same as in the lower bound's proof, or nearly so, is left out.

```lean
-- Left out here: 378 repetitive declarations (Hil, ip_comm, ip_nonneg, …, bounds).

theorem main : Facts → Upper (-0.2292200137486376979003) :=
  fun h => (AIM.bounds h).2 rfl
```
